# Density response of LiBH₄⁺: bounds proved in Lean

## Problem

I want rigorous lower and upper bounds on the density response of the cluster LiBH₄⁺ in a distorted geometry, at the wave number q = 0.65 per bohr and the imaginary frequency iω, with ω = 2.1 hartree. It is 2 Σₙ |⟨n|A|0⟩|² (Eₙ − E₀) / ((Eₙ − E₀)² + ω²), in inverse hartree, where A is the sum of exp(iqx) over the electrons. The sum runs over all the excited states and the continuum. If the ground state is degenerate, take the least value that it allows. The Hamiltonian is the nonrelativistic Coulomb one, with fixed point nuclei. The Lean file below gives their positions in bohr.

## Result

The exact value is between 0.006526556 and 1.053854875283447. The bounds differ by 99% of the upper one.

## The claim in Lean 4

```lean
import Mathlib

open MeasureTheory

abbrev Space := EuclideanSpace ℝ (Fin 3)

/-- `N` quantum particles: their masses, their potential energy, and a condition on their wave function. -/
structure Particles (N : ℕ) where
  mass : Fin N → ℝ
  potential : (Fin N → Space) → ℝ
  Allowed : ((Fin N → Space) → ℝ) → Prop

def Particles.IsState {N : ℕ} (S : Particles N) (ψ : (Fin N → Space) → ℝ) : Prop :=
  ContDiff ℝ (⊤ : ℕ∞) ψ ∧ HasCompactSupport ψ ∧ S.Allowed ψ ∧ ∫ x, ψ x ^ 2 = 1

noncomputable def kinetic {N : ℕ} (mass : Fin N → ℝ) (ψ : (Fin N → Space) → ℝ)
    (x : Fin N → Space) : ℝ :=
  ∑ i, ∑ k, fderiv ℝ ψ x (Pi.single i (EuclideanSpace.single k 1)) ^ 2 / (2 * mass i)

noncomputable def Particles.energy {N : ℕ} (S : Particles N) (ψ : (Fin N → Space) → ℝ) : ℝ :=
  ∫ x, (kinetic S.mass ψ x + S.potential x * ψ x ^ 2)

noncomputable def Particles.groundEnergy {N : ℕ} (S : Particles N) : ℝ :=
  sInf (S.energy '' {ψ | S.IsState ψ})

/-- The Pauli principle for electrons, of which the first `up` have spin up and the rest spin down. -/
def Pauli {N : ℕ} (up : ℕ) (ψ : (Fin N → Space) → ℝ) : Prop :=
  ∀ i j : Fin N, i ≠ j → (i.val < up ↔ j.val < up) → ∀ x, ψ (x ∘ Equiv.swap i j) = -ψ x

/-- The Coulomb energy of electrons at `x`, among nuclei given as (charge, position). -/
noncomputable def coulomb {N : ℕ} (nuclei : List (ℝ × Space)) (x : Fin N → Space) : ℝ :=
  ∑ i, ((∑ j ∈ Finset.Iio i, 1 / ‖x i - x j‖) - (nuclei.map fun n => n.1 / ‖x i - n.2‖).sum)

/-- The Coulomb repulsion of the nuclei, with each pair counted once. -/
noncomputable def nuclearRepulsion : List (ℝ × Space) → ℝ
  | [] => 0
  | n :: rest => (rest.map fun m => n.1 * m.1 / ‖n.2 - m.2‖).sum + nuclearRepulsion rest

/-- `N` electrons, `up` of them with spin up, among fixed nuclei. -/
noncomputable def molecule (N up : ℕ) (nuclei : List (ℝ × Space)) : Particles N where
  mass _ := 1
  potential x := coulomb nuclei x + nuclearRepulsion nuclei
  Allowed := Pauli up

/-- The same particles, with a further condition on their wave function. -/
def Particles.restrict {N : ℕ} (S : Particles N) (P : ((Fin N → Space) → ℝ) → Prop) : Particles N :=
  { S with Allowed := fun ψ => S.Allowed ψ ∧ P ψ }

/-- The same particles, with `V` added to their potential energy. -/
def Particles.perturb {N : ℕ} (S : Particles N) (V : (Fin N → Space) → ℝ) : Particles N :=
  { S with potential := fun x => S.potential x + V x }

/-- The energy levels, by the min-max principle. They are counted from 0, with multiplicity. -/
noncomputable def Particles.level {N : ℕ} (S : Particles N) (k : ℕ) : ℝ :=
  sInf {E | ∃ ψ : Fin (k + 1) → (Fin N → Space) → ℝ, ∀ c : Fin (k + 1) → ℝ, ∑ a, c a ^ 2 = 1 →
    S.IsState (∑ a, c a • ψ a) ∧ S.energy (∑ a, c a • ψ a) ≤ E}

noncomputable def mean {N : ℕ} (f ψ : (Fin N → Space) → ℝ) : ℝ :=
  ∫ x, f x * ψ x ^ 2

/-- The value of `A` in the ground state, or its least value if there are several: the lower limit of
`A ψ` as the energy of `ψ` tends to the lowest. -/
noncomputable def Particles.groundValue {N : ℕ} (S : Particles N) (A : ((Fin N → Space) → ℝ) → ℝ) : ℝ :=
  sSup {a | ∃ ε > 0, ∀ ψ, S.IsState ψ → S.energy ψ ≤ S.groundEnergy + ε → a ≤ A ψ}

/-- `⟨g| (H - E₀ + s)⁻¹ |g⟩` for `s > 0`, by its variational principle. -/
noncomputable def Particles.resolvent {N : ℕ} (S : Particles N) (s : ℝ)
    (g : (Fin N → Space) → ℝ) : ℝ :=
  sSup ((fun φ => (∫ x, g x * φ x) ^ 2 / (S.energy φ - S.groundEnergy + s)) '' {φ | S.IsState φ})

/-- `⟨g| 2Δ / (Δ² + ω²) |g⟩`, where `Δ = H - E₀`. It is the infimum over `s > 0` of
`⟨g| 2 / (Δ + ω² / (Δ + s)) |g⟩`, which has the same variational principle. -/
noncomputable def Particles.response {N : ℕ} (S : Particles N) (ω : ℝ)
    (g : (Fin N → Space) → ℝ) : ℝ :=
  ⨅ s : Set.Ioi (0 : ℝ), sSup ((fun φ =>
    2 * (∫ x, g x * φ x) ^ 2 / (S.energy φ - S.groundEnergy + ω ^ 2 * S.resolvent s φ)) ''
    {φ | S.IsState φ})

noncomputable def nuclei : List (ℝ × Space) :=
  [(5, !₂[-0.013, -0.196, -2.314]), (3, !₂[0.591, 0.937, 2.293]), (1, !₂[-1.157, -1.191, 5.3]),
   (1, !₂[-0.986, 2.064, -3.353]), (1, !₂[-0.009, -0.412, 5.747]), (1, !₂[0.444, -2.293, -3.003])]

noncomputable def system : Particles 11 :=
  molecule 11 6 nuclei

noncomputable def quantity : ℝ :=
  system.groundValue fun ψ =>
    system.response 2.1 (fun x => (∑ i, Real.cos (0.65 * x i 0)) * ψ x) +
    system.response 2.1 (fun x => (∑ i, Real.sin (0.65 * x i 0)) * ψ x)

def Claim (bound : ℝ) : Prop :=
  bound ≤ quantity
```

No numerical facts are assumed, so `Facts` below is just `True`.

## Proof

Comments that start with `-->` or `/->` are Lean's own output: what is new in the first goal and its hypotheses before the next tactic, apart from very long entries. In them, … is a subterm that hasn't changed since that goal or hypothesis was last shown.

```lean
open MeasureTheory Filter Topology
noncomputable section
set_option maxHeartbeats 1000000
namespace Sol
section
macro "bt" : tactic => `(tactic| try beta_reduce)
macro "rg" : tactic => `(tactic| (intros; first | rfl | (bt; ring1)))
section Meas
variable {E : Type} [MeasureSpace E] {f g h : E → ℝ} {a b : ℝ}
def Has (f : E → ℝ) (a : ℝ) := Integrable f ∧ ∫ x, f x = a
lemma Has.add (p : Has f a) (q : Has g b) : Has (fun x => f x + g x) (a+b) :=
  ⟨p.1.add q.1, by rw [integral_add p.1 q.1, p.2, q.2]⟩
lemma Has.sub (p : Has f a) (q : Has g b) : Has (fun x => f x - g x) (a-b) :=
  ⟨p.1.sub q.1, by rw [integral_sub p.1 q.1, p.2, q.2]⟩
lemma Has.mul (p : Has f a) (c : ℝ) : Has (fun x => c * f x) (c*a) :=
  ⟨p.1.const_mul c, by rw [integral_const_mul, p.2]⟩
lemma Has.sum' {ι : Type} (s : Finset ι) {f : ι → E → ℝ} {a : ι → ℝ} (p : ∀ i ∈ s, Has (f i) (a i)) :
    Has (fun x => ∑ i ∈ s, f i x) (∑ i ∈ s, a i) :=
  ⟨integrable_finset_sum _ fun i h => (p i h).1, by
    rw [integral_finset_sum _ fun i h => (p i h).1]; exact Finset.sum_congr rfl fun i h => (p i h).2⟩
lemma Has.sum {ι : Type} [Fintype ι] {f : ι → E → ℝ} {a : ι → ℝ} (p : ∀ i, Has (f i) (a i)) :
    Has (fun x => ∑ i, f i x) (∑ i, a i) := Has.sum' _ fun i _ => p i
lemma Has.sum0 {ι : Type} [Fintype ι] {f : ι → E → ℝ} (p : ∀ i, Has (f i) 0) :
    Has (fun x => ∑ i, f i x) 0 := by simpa using Has.sum p
lemma Has.cae (p : Has f a) (h : ∀ᵐ x, f x = g x) (e : a = b := by ring1) : Has g b :=
  ⟨p.1.congr h, by rw [← integral_congr_ae h, p.2, e]⟩
lemma Has.cg (p : Has f a) (h : ∀ x, f x = g x := by rg) (e : a = b := by ring1) : Has g b :=
  p.cae (.of_forall h) e
lemma Has.lae (p : Has f a) (q : Has g b) (h : ∀ᵐ x, f x ≤ g x) : a ≤ b := by
  rw [← p.2, ← q.2]; exact integral_mono_ae p.1 q.1 h
lemma Has.le (p : Has f a) (q : Has g b) (h : ∀ x, f x ≤ g x) : a ≤ b := p.lae q (.of_forall h)
lemma Has.eq (p : Has f a) (q : Has g b) (h : ∀ x, f x = g x := by rg) : a = b := (p.cg h rfl).2.symm.trans q.2
lemma has0 : Has (fun _ : E => 0) 0 := by simp [Has]
def L2 (f : E → ℝ) := MemLp f 2
def ip (f g : E → ℝ) := ∫ x, f x * g x
abbrev ns (f : E → ℝ) := ip f f
lemma L2.has (p : L2 f) (q : L2 g) : Has (fun x => f x * g x) (ip f g) := ⟨MemLp.integrable_mul p q, rfl⟩
lemma L2.sq (p : L2 f) : Has (fun x => f x ^2) (ns f) := (p.has p).cg (e := rfl)
lemma L2.add (p : L2 f) (q : L2 g) : L2 fun x => f x + g x := MemLp.add p q
lemma L2.sub (p : L2 f) (q : L2 g) : L2 fun x => f x - g x := MemLp.sub p q
lemma L2.mul (p : L2 f) (c : ℝ) : L2 fun x => c * f x := MemLp.const_mul p c
lemma ipc (f g : E → ℝ) : ip f g = ip g f := by simp [ip, mul_comm]
lemma ns0 (f : E → ℝ) : 0 ≤ ns f := integral_nonneg fun _ => mul_self_nonneg _
lemma L2.dom (p : Has g a) (m : AEStronglyMeasurable f) (h : ∀ x, f x^2 ≤ g x) : L2 f ∧ ns f ≤ a := by
  have : L2 f := (memLp_two_iff_integrable_sq m).2 (p.1.mono' (m.pow 2) (.of_forall fun x => by simpa using h x))
  exact ⟨this, this.sq.le p h⟩
lemma L2.am (p : L2 f) (q : L2 g) (t : ℝ) : 2*t*ip f g ≤ t^2*ns f+ns g :=
  ((p.has q).mul _).le ((p.sq.mul _).add q.sq) fun x => by nlinarith [sq_nonneg (t*f x-g x)]
lemma disc {a b c : ℝ} (h : ∀ t, 2*t*b ≤ t^2*a+c) : b^2 ≤ a*c := …  -- left out, as it's much like another proof
lemma L2.cs (p : L2 f) (q : L2 g) : ip f g^2 ≤ ns f*ns g := disc (p.am q)
lemma L2.tri (p : L2 f) (q : L2 g) : ns (fun x => f x+g x) ≤ 2*ns f+2*ns g :=
  (p.add q).sq.le ((p.sq.mul _).add (q.sq.mul _)) fun x => by nlinarith [sq_nonneg (f x-g x)]
@[fun_prop] def B0 (f : E → ℝ) := Measurable f ∧ ∃ C, ∀ x, |f x| ≤ C
@[fun_prop] lemma B0.const (c : ℝ) : B0 fun _ : E => c := ⟨measurable_const, _, fun _ => le_rfl⟩
@[fun_prop] lemma B0.add : B0 f → B0 g → B0 fun x => f x+g x := fun ⟨m,_,p⟩ ⟨n,_,q⟩ =>
  ⟨m.add n, _, fun x => (abs_add_le _ _).trans (add_le_add (p x) (q x))⟩
@[fun_prop] lemma B0.mul : B0 f → B0 g → B0 fun x => f x*g x := fun ⟨m,_,p⟩ ⟨n,_,q⟩ =>
  ⟨m.mul n, _, fun x => (abs_mul _ _).trans_le (mul_le_mul_of_nonneg' (p x) (q x) (abs_nonneg _) ((abs_nonneg _).trans (p x)))⟩
@[fun_prop] lemma B0.neg (p : B0 f) : B0 fun x => -f x := by simpa using (B0.const (-1)).mul p
@[fun_prop] lemma B0.sub (p : B0 f) (q : B0 g) : B0 fun x => f x-g x := p.add q.neg
@[fun_prop] lemma B0.div (p : B0 f) (c : ℝ) : B0 fun x => f x/c := p.mul (.const c⁻¹)
@[fun_prop] lemma B0.pow (p : B0 f) (n : ℕ) : B0 fun x => f x^n := by
  induction n with
  | zero => simpa using B0.const 1
  | succ n h => exact h.mul p
lemma B0.l2 (p : B0 f) : ∃ C ≥ 0, ∀ g, L2 g → L2 (fun x => f x*g x) ∧ ns (fun x => f x*g x) ≤ C*ns g := by
  obtain ⟨m,C,p⟩ := p
  --> m : Measurable f;  C : ℝ;  p : ∀ (x : E), |f x| ≤ C
  refine ⟨C^2, sq_nonneg _, fun g q => L2.dom (q.sq.mul _) (m.aestronglyMeasurable.mul q.1) fun x => ?_⟩
  --> g : E → ℝ;  q : L2 g;  x : E  ⊢ (f x * g x) ^ 2 ≤ C ^ 2 * g x ^ 2
  rw [mul_pow, ← sq_abs (f x)]; gcongr; /-> ⊢ |f x| ≤ C -/ exact p x
end Meas
lemma sumI {ι E : Type} (P : (E → ℝ) → Prop) (z : P fun _ => 0) (ad : ∀ {f g}, P f → P g → P fun x => f x+g x)
    {s : Finset ι} {f : ι → E → ℝ} (h : ∀ i, P (f i)) : P fun x => ∑ i ∈ s, f i x := by
  rw [← Finset.sum_fn]; /-> ⊢ P (∑ c ∈ s, f c) -/ exact Finset.sum_induction _ P (fun _ _ => ad) z fun i _ => h i
lemma cgr {E : Type} {P : (E → ℝ) → Prop} {f g : E → ℝ} (p : P f) (h : ∀ x, f x = g x := by rg) : P g := funext h ▸ p
section Lin
variable {E : Type} [NormedAddCommGroup E] [NormedSpace ℝ E] {f g : E → ℝ} {x v : E} {a b : ℝ}
def LD (v x : E) (f : E → ℝ) (a : ℝ) := HasDerivAt (fun t : ℝ => f (x+t•v)) a 0
lemma LD.const (c : ℝ) : LD v x (fun _ => c) 0 := hasDerivAt_const _ _
lemma LD.add (p : LD v x f a) (q : LD v x g b) : LD v x (fun x => f x+g x) (a+b) := HasDerivAt.add p q
lemma LD.sub (p : LD v x f a) (q : LD v x g b) : LD v x (fun x => f x-g x) (a-b) := HasDerivAt.sub p q
lemma LD.mul (p : LD v x f a) (q : LD v x g b) : LD v x (fun x => f x*g x) (a*g x+f x*b) := by
  simpa [LD] using HasDerivAt.fun_mul p q
lemma LD.cm (p : LD v x f a) (c : ℝ) : LD v x (fun x => c*f x) (c*a) := HasDerivAt.const_mul c p
lemma LD.comp (p : LD v x f a) {h : ℝ → ℝ} (q : HasDerivAt h b (f x)) : LD v x (fun x => h (f x)) (b*a) :=
  q.comp_of_eq 0 p (by simp)
lemma LD.cg (p : LD v x f a) (e : a = b := by rg) (h : ∀ x, f x = g x := by rg) : LD v x g b := e ▸ funext h ▸ p
lemma LD.sq (p : LD v x f a) : LD v x (fun x => f x^2) (2*f x*a) := (p.mul p).cg
lemma LD.sum {ι : Type} {s : Finset ι} {f : ι → E → ℝ} {a : ι → ℝ} (p : ∀ i, LD v x (f i) (a i)) :
    LD v x (fun x => ∑ i ∈ s, f i x) (∑ i ∈ s, a i) := HasDerivAt.fun_sum fun i _ => p i
lemma LD.aff (h : ∀ t : ℝ, f (x+t•v) = f x+t*a) : LD v x f a := by
  simp only [LD, h]; /-> ⊢ HasDerivAt (fun t => f x + t * a) a 0 -/ exact (hasDerivAt_mul_const a).const_add _
lemma LD.at {t : ℝ} (p : LD v (x+t•v) f a) : HasDerivAt (fun t : ℝ => f (x+t•v)) a t := by
  have := HasDerivAt.comp_sub_const t t (by rw [sub_self]; /-> ⊢ HasDerivAt ?m.36 ?m.37 0 -/ exact p)
  --> this : HasDerivAt (fun x_1 => f (x + t • v + (x_1 - t) • v)) a t
  simpa [sub_smul] using this
lemma LD.lift {F : Type} [NormedAddCommGroup F] [NormedSpace ℝ F] {f : F → ℝ} (d : E → F) {w : F}
    (p : LD w (d x) f a) (h : ∀ t : ℝ, d (x+t•v) = d x+t•w) : LD v x (fun x => f (d x)) a := by
  simpa only [LD, h] using p
def dd (v : E) (f : E → ℝ) (x : E) := fderiv ℝ f x v
abbrev Sm (f : E → ℝ) := ContDiff ℝ (⊤:ℕ∞) f
structure Ts (f : E → ℝ) : Prop where
  s : Sm f
  c : HasCompactSupport f
lemma Sm.ld (p : Sm f) (v x : E) : LD v x f (dd v f x) :=
  (p.differentiable (by simp) x).hasFDerivAt.hasLineDerivAt v
lemma Ts.ld (p : Ts f) : LD v x f (dd v f x) := p.s.ld v x
lemma Ts.de (p : Ts f) (q : LD v x f a) : dd v f x = a := HasDerivAt.unique p.ld q
lemma Ts.d (p : Ts f) (v : E) : Ts (dd v f) :=
  ⟨(p.s.fderiv_right (by simp)).clm_apply contDiff_const, p.c.fderiv_apply ℝ v⟩
lemma Ts.add (p : Ts f) (q : Ts g) : Ts fun x => f x+g x := ⟨p.s.add q.s, p.c.add q.c⟩
lemma Ts.sm (p : Ts f) (q : Sm g) : Ts fun x => g x*f x := ⟨q.mul p.s, p.c.mul_left⟩
lemma Ts.mul (p : Ts f) (q : Ts g) : Ts fun x => f x*g x := q.sm p.s
lemma Ts.cm (p : Ts f) (c : ℝ) : Ts fun x => c*f x := p.sm contDiff_const
lemma Ts.zero : Ts fun _ : E => 0 := ⟨contDiff_const, HasCompactSupport.zero⟩
lemma Ts.sum {ι : Type} {s : Finset ι} {f : ι → E → ℝ} (h : ∀ i, Ts (f i)) : Ts fun x => ∑ i ∈ s, f i x :=
  sumI Ts .zero .add h
lemma Ts.dm (p : Ts f) (q : Ts g) (v x : E) : dd v (fun x => f x*g x) x = dd v f x*g x+f x*dd v g x :=
  (p.mul q).de (p.ld.mul q.ld)
lemma Ts.comm (p : Ts f) (v w : E) : dd v (dd w f) = dd w (dd v f) := by
  ext x
  --> x : E  ⊢ dd v (dd w f) x = dd w (dd v f) x
  have h := (p.s.fderiv_right (m := 1) (by norm_cast)).differentiable (by simp) x
  --> h : DifferentiableAt ℝ (fderiv ℝ f) x
  unfold dd
  --> ⊢ (fderiv ℝ (fun x => (fderiv ℝ f x) w) x) v = (fderiv ℝ (fun x => (fderiv ℝ f x) v) x) w
  rw [fderiv_clm_apply h (by fun_prop), fderiv_clm_apply h (by fun_prop)]
  --> ⊢ (fderiv ℝ f x ∘SL fderiv ℝ (fun x => w) x + (fderiv ℝ (fderiv ℝ f) x).flip w) v = (fderiv ℝ f x ∘SL fderiv ℝ (fun x => v) x + (fderiv ℝ (fderiv ℝ f) x).flip v) w
  simpa using p.s.contDiffAt.isSymmSndFDerivAt (x := x) (by simp; norm_cast) v w
variable [FiniteDimensional ℝ E] [MeasureSpace E] [BorelSpace E] [(volume : Measure E).IsAddHaarMeasure]
lemma Ts.l2 (p : Ts f) : L2 f := p.s.continuous.memLp_of_hasCompactSupport p.c
lemma lineI (p : Integrable f) (q : Integrable g) (h : ∀ᵐ x, ∀ t : ℝ, LD v (x+t•v) f (g (x+t•v))) : Has g 0 := by
  refine ⟨q, ?_⟩
  --> ⊢ ∫ (x : E), g x = 0
  let ν : Measure ℝ := volume.restrict (Set.Ioc 0 1)
  have m : MeasurePreserving (fun z : ℝ × E => (z.1, z.2+z.1•v)) (ν.prod volume) (ν.prod volume) :=
    (MeasurePreserving.id ν).skew_product (g := fun t x => x+t•v) (by unfold Function.uncurry; /-> ⊢ Measurable fun a => (fun t x => x + t • v) a.1 a.2 -/ fun_prop)
      (.of_forall fun t => map_add_right_eq_self _ _)
  have I : Integrable (fun z : ℝ × E => g (z.2+z.1•v)) (ν.prod volume) := m.integrable_comp_of_integrable (q.comp_snd ν)
  have e := integral_integral_swap (f := fun (t : ℝ) x => g (x+t•v)) I
  --> e : ∫ (x : ℝ), ∫ (y : E), g (y + x • v) ∂ν = ∫ (y : E), ∫ (x : ℝ), g (y + x • v) ∂ν
  have e2 : ∀ᵐ x, ∫ t, g (x+t•v) ∂ν = f (x+v)-f x := by
    filter_upwards [h, I.prod_left_ae] with x h i
    --> x : E;  h : ∀ (t : ℝ), LD v (x + t • v) f (g (x + t • v))
    --> i : Integrable (fun x_1 => g (x + x_1 • v)) ν
    rw [← intervalIntegral.integral_of_le zero_le_one, intervalIntegral.integral_eq_sub_of_hasDerivAt (fun t _ => (h t).at)
      ((intervalIntegrable_iff_integrableOn_Ioc_of_le zero_le_one).2 i)]
    --> ⊢ f (x + 1 • v) - f (x + 0 • v) = f (x + v) - f x
    simp
  rw [integral_congr_ae e2, integral_sub (p.comp_add_right v) p] at e
  --> e : ∫ (x : ℝ), ∫ (y : E), g (y + x • v) ∂ν = (∫ (a : E), f (a + v)) - ∫ (a : E), f a
  simpa [integral_add_right_eq_self, ν] using e
lemma aeNe (v : E) (f g : E → ℝ) (p : Continuous f) (q : Continuous g)
    (h : ∀ x (t : ℝ), f (x+t•v) = f x+t*g x ∧ g (x+t•v) = g x) : ∀ᵐ x, g x ≠ 0 → f x ≠ 0 := by
  refine ae_mem_of_ae_add_linearMap_mem (LinearMap.toSpanSingleton ℝ E v) volume volume (s := {x | g x ≠ 0 → f x ≠ 0}) ?_ fun x => ?_
  --> ⊢ MeasurableSet {x | g x ≠ 0 → f x ≠ 0}
  · have := p.measurable; have := q.measurable; /-> this✝ : Measurable f;  this : Measurable g -/ measurability
  --> x : E  ⊢ ∀ᵐ (x_1 : ℝ), x + (LinearMap.toSpanSingleton ℝ E v) x_1 ∈ {x | g x ≠ 0 → f x ≠ 0}
  · filter_upwards [Measure.ae_ne volume (-f x/g x)] with t ht
    --> t : ℝ;  ht : t ≠ -f x / g x
    --> ⊢ g (x + (LinearMap.toSpanSingleton ℝ E v) t) ≠ 0 → f (x + (LinearMap.toSpanSingleton ℝ E v) t) ≠ 0
    simp only [LinearMap.toSpanSingleton_apply, Set.mem_setOf_eq, h]
    --> ⊢ g x ≠ 0 → f x + t * g x ≠ 0
    intro a b; apply ht; field_simp; /-> a : g x ≠ 0;  b : f x + t * g x = 0  ⊢ t * g x = -f x -/ linarith
structure Iv (T : E → E) : Prop where
  l : IsLinearMap ℝ T
  i : ∀ x, T (T x) = x
lemma Iv.mp {T : E → E} (p : Iv T) : MeasurePreserving T := by
  let L := p.l.mk'
  have : L.det*L.det = 1 := by
    rw [← LinearMap.det_comp, show L ∘ₗ L = .id from LinearMap.ext p.i]; /-> ⊢ LinearMap.det LinearMap.id = 1 -/ simp
  refine ⟨L.continuous_of_finiteDimensional.measurable, (Measure.map_linearMap_addHaar_eq_smul_addHaar volume (f := L) (by grind)).trans ?_⟩
  --> ⊢ ENNReal.ofReal |(LinearMap.det L)⁻¹| • volume = volume
  rcases mul_self_eq_one_iff.1 this with h|h <;> simp [h]
lemma Has.mp {T : E → E} (q : Has f a) (p : MeasurePreserving T) : Has (fun x => f (T x)) a :=
  ⟨p.integrable_comp_of_integrable q.1, by
    --> ⊢ ∫ (x : E), (fun x => f (T x)) x = a
    rw [← integral_map p.aemeasurable (by rw [p.map_eq]; exact q.1.1), p.map_eq, q.2]⟩
lemma L2.mp {T : E → E} (q : L2 f) (p : MeasurePreserving T) : L2 fun x => f (T x) := MemLp.comp_measurePreserving q p
end Lin
abbrev X := Fin 11 → Space
abbrev I := Fin 11 × Fin 3
instance : (volume : Measure X).IsAddHaarMeasure := Measure.pi.isAddHaarMeasure _
def uu (k : Fin 3) : Space := EuclideanSpace.single k 1
def ee (i : Fin 11) (k : Fin 3) : X := Pi.single i (uu k)
def kr {α : Type} [DecidableEq α] (a b : α) : ℝ := if a = b then 1 else 0
@[simp] lemma uu_ap (k l) : uu k l = kr l k := by simp [uu, kr]
lemma ee_ap (i j k) : ee i k j = kr j i • uu k := by simp [ee, kr, Pi.single_apply]
def Rn : Fin 6 → Space := ![!₂[-0.013, -0.196, -2.314], !₂[0.591, 0.937, 2.293], !₂[-1.157, -1.191, 5.3],
  !₂[-0.986, 2.064, -3.353], !₂[-0.009, -0.412, 5.747], !₂[0.444, -2.293, -3.003]]
def Zn : Fin 6 → ℚ := ![5,3,1,1,1,1]
def Om (x : X) := (∀ i a, x i-Rn a ≠ 0) ∧ ∀ i j, i ≠ j → x i-x j ≠ 0
lemma ae1 (i k) (c : ℝ) : ∀ᵐ x : X, x i k-c ≠ 0 := by
  simpa using aeNe (ee i k) (fun x => x i k-c) (fun _ => 1) (by fun_prop) (by fun_prop) (by intros; simp [ee_ap, kr]; /-> x✝ : X  ⊢ (x✝ i).ofLp k + t✝ - c = (x✝ i).ofLp k - c + t✝ -/ ring)
lemma aeL (i k) : ∀ᵐ x : X, ∀ t : ℝ, Om (x+t•ee i k) := by
  obtain ⟨l,hl⟩ := exists_ne k
  --> l : Fin 3;  hl : l ≠ k
  have a : ∀ᵐ x : X, ∀ i a, x i l-Rn a l ≠ 0 := by simp only [ae_all_iff]; /-> ⊢ ∀ (i : Fin 11) (i_1 : Fin 6), ∀ᵐ (a : X), (a i).ofLp l - (Rn i_1).ofLp l ≠ 0 -/ exact fun i a => ae1 _ _ _
  have b : ∀ᵐ x : X, ∀ i j, i ≠ j → x i l-x j l ≠ 0 := by
    simp only [ae_all_iff]; intro i j h
    --> j : Fin 11;  h : i ≠ j  ⊢ ∀ᵐ (a : X), (a i).ofLp l - (a j).ofLp l ≠ 0
    simpa using aeNe (ee i l) (fun x => x i l-x j l) (fun _ => 1) (by fun_prop) (by fun_prop) (by intros; simp [ee_ap, kr, h.symm]; /-> x✝ : X;  t✝ : ℝ  ⊢ (x✝ i).ofLp l + t✝ - (x✝ j).ofLp l = (x✝ i).ofLp l - (x✝ j).ofLp l + t✝ -/ ring)
  have z : kr l k = 0 := if_neg hl
  filter_upwards [a,b] with x a b t
  --> x : X;  a : ∀ (i : Fin 11) (a : Fin 6), (x i).ofLp l - (Rn a).ofLp l ≠ 0
  --> b : ∀ (i j : Fin 11), i ≠ j → (x i).ofLp l - (x j).ofLp l ≠ 0;  t : ℝ
  exact ⟨fun i j h => a i j (by simpa [ee_ap, z] using congrArg (fun y : Space => y l) h),
    fun i j n h => b i j n (by simpa [ee_ap, z] using congrArg (fun y : Space => y l) h)⟩
lemma aeO : ∀ᵐ x, Om x := (aeL 0 0).mono fun x h => by simpa using h 0
lemma nsq (y : Space) : ‖y‖^2 = y 0^2+y 1^2+y 2^2 := by simp [EuclideanSpace.norm_sq_eq, Fin.sum_univ_three]
lemma ldc (w y : Space) (k) : LD w y (fun y => y k) (w k) := .aff (by simp)
lemma ldsq (w y : Space) : LD w y (fun y => ‖y‖^2) (2*(y 0*w 0+y 1*w 1+y 2*w 2)) :=
  (((ldc w y 0).sq.add (ldc w y 1).sq).add (ldc w y 2).sq).cg (h := fun _ => (nsq _).symm)
lemma ldsq' (k) (y : Space) : LD (uu k) y (fun y => ‖y‖^2) (2*y k) := (ldsq _ y).cg (by fin_cases k <;> simp [kr])
abbrev pd (i k) (f : X → ℝ) := dd (ee i k) f
def Kin (f : X → ℝ) := ∑ i, ∑ k, ns (pd i k f)
lemma Kin0 (f) : 0 ≤ Kin f := Finset.sum_nonneg fun _ _ => Finset.sum_nonneg fun _ _ => ns0 _
lemma Kin1 (f i) : ∑ k, ns (pd i k f) ≤ Kin f :=
  Finset.single_le_sum (f := fun i => ∑ k, ns (pd i k f)) (fun _ _ => Finset.sum_nonneg fun _ _ => ns0 _) (Finset.mem_univ i)
variable {f g F G ψ φ : X → ℝ}
lemma Ts.kin (p : Ts f) : Has (fun x => ∑ i, ∑ k, pd i k f x^2) (Kin f) := .sum fun _ => .sum fun _ => (p.d _).l2.sq
def B1 (F : X → ℝ) := ∃ C ≥ 0, ∀ f, Ts f → L2 (fun x => F x*f x) ∧ ns (fun x => F x*f x) ≤ C*(Kin f+ns f)
def B2 (F : X → ℝ) := ∀ f, Ts f → Integrable fun x => F x*f x
lemma B1.l2 : B1 F → Ts f → L2 fun x => F x*f x := fun ⟨_,_,h⟩ p => (h _ p).1
lemma B0.m1 (p : B0 F) (q : B1 G) : B1 fun x => F x*G x := by
  obtain ⟨C,c,p⟩ := p.l2; obtain ⟨D,d,q⟩ := q
  --> C : ℝ;  c : C ≥ 0
  --> p : ∀ (g : X → ℝ), L2 g → (L2 fun x => F x * g x) ∧ (ns fun x => F x * g x) ≤ C * ns g;  D : ℝ
  --> d : D ≥ 0
  --> q : ∀ (f : X → ℝ), Ts f → (L2 fun x => G x * f x) ∧ (ns fun x => G x * f x) ≤ D * (Kin f + ns f)
  refine ⟨C*D, by positivity, fun f h => ?_⟩
  --> f : X → ℝ;  h : Ts f
  --> ⊢ (L2 fun x => (fun x => F x * G x) x * f x) ∧ (ns fun x => (fun x => F x * G x) x * f x) ≤ C * D * (Kin f + ns f)
  simp only [mul_assoc]
  --> ⊢ (L2 fun x => F x * (G x * f x)) ∧ (ns fun x => F x * (G x * f x)) ≤ C * (D * (Kin f + ns f))
  exact ⟨(p _ (q f h).1).1, (p _ (q f h).1).2.trans (by gcongr; /-> ⊢ (ns fun x => G x * f x) ≤ D * (Kin f + ns f) -/ exact (q f h).2)⟩
lemma B0.b1 (p : B0 F) : B1 F := by
  simpa using p.m1 (G := fun _ => 1) ⟨1, by simp, fun f h => by simpa using ⟨h.l2, Kin0 f⟩⟩
lemma B1.add : B1 F → B1 G → B1 fun x => F x+G x := fun ⟨C,c,p⟩ ⟨D,d,q⟩ => by
  --> ⊢ B1 fun x => F x + G x
  refine ⟨2*C+2*D, by positivity, fun f h => ?_⟩
  --> f : X → ℝ;  h : Ts f
  --> ⊢ (L2 fun x => (fun x => F x + G x) x * f x) ∧ (ns fun x => (fun x => F x + G x) x * f x) ≤ (2 * C + 2 * D) * (Kin f + ns f)
  simp only [add_mul]
  --> ⊢ (L2 fun x => F x * f x + G x * f x) ∧ (ns fun x => F x * f x + G x * f x) ≤ 2 * C * (Kin f + ns f) + 2 * D * (Kin f + ns f)
  exact ⟨(p f h).1.add (q f h).1, by linarith [(p f h).1.tri (q f h).1, (p f h).2, (q f h).2]⟩
lemma B1.mul (p : B1 F) (q : B1 G) : B2 fun x => F x*G x := fun f h => by
  --> ⊢ Integrable (fun x => (fun x => F x * G x) x * f x) volume
  obtain ⟨R,r,hR⟩ := h.c.exists_pos_le_norm
  --> R : ℝ;  r : 0 < R;  hR : ∀ (x : X), R ≤ ‖x‖ → f x = 0
  let b : ContDiffBump (0:X) := ⟨R,R+1,r,by linarith⟩
  refine ((p.l2 h).has (q.l2 ⟨b.contDiff, b.hasCompactSupport⟩)).1.congr (.of_forall fun x => ?_)
  --> x : X  ⊢ (fun x => F x * f x * (G x * ↑b x)) x = (fun x => (fun x => F x * G x) x * f x) x
  rcases le_total R ‖x‖ with l|l
  --> l : R ≤ ‖x‖
  · simp [hR x l]
  --> l : ‖x‖ ≤ R
  · bt; rw [b.one_of_mem_closedBall (by simpa using l)]; /-> ⊢ F x * f x * (G x * 1) = F x * G x * f x -/ ring
lemma B1.b2 (p : B1 F) : B2 F := by simpa using p.mul (B0.const 1).b1
lemma B0.b2 (p : B0 F) : B2 F := p.b1.b2
lemma B2.add (p : B2 F) (q : B2 G) : B2 fun x => F x+G x := fun f h => by
  --> ⊢ Integrable (fun x => (fun x => F x + G x) x * f x) volume
  simp only [add_mul]; /-> ⊢ Integrable (fun x => F x * f x + G x * f x) volume -/ exact (p f h).add (q f h)
lemma B0.m2 : B0 F → B2 G → B2 fun x => F x*G x := fun ⟨m,C,p⟩ q f h => by
  --> ⊢ Integrable (fun x => (fun x => F x * G x) x * f x) volume
  simp only [mul_assoc]; /-> ⊢ Integrable (fun x => F x * (G x * f x)) volume -/ exact (q f h).bdd_mul m.aestronglyMeasurable (.of_forall p)
lemma B1.sum {ι : Type} {s : Finset ι} {f : ι → X → ℝ} (h : ∀ i, B1 (f i)) : B1 fun x => ∑ i ∈ s, f i x :=
  sumI B1 (B0.const 0).b1 .add h
lemma B2.sum {ι : Type} {s : Finset ι} {f : ι → X → ℝ} (h : ∀ i, B2 (f i)) : B2 fun x => ∑ i ∈ s, f i x :=
  sumI B2 (B0.const 0).b2 .add h
lemma B2.cont (p : Continuous F) : B2 F := fun f h => (p.mul h.s.continuous).integrable_of_hasCompactSupport h.c.mul_left
lemma ibp (i k) (h : Ts f) (p : B2 F) (q : B2 G) (d : ∀ x, Om x → LD (ee i k) x F (G x)) :
    Has (fun x => G x*f x+F x*pd i k f x) 0 :=
  lineI (p f h) ((q f h).add (p _ (h.d _))) ((aeL i k).mono fun x o t => (d _ (o t)).mul h.ld)
lemma Ts.ib (p : Ts f) (q : Ts g) (i k) : Has (fun x => pd i k f x*g x+f x*pd i k g x) 0 :=
  ibp i k q (.cont p.s.continuous) (.cont (p.d _).s.continuous) fun _ _ => p.ld
def ro (y : Space) := ‖y‖⁻¹
lemma hardy (i) (d : X → Space) (c : Continuous d) (hd : ∀ k x (t : ℝ), d (x+t•ee i k) = d x+t•uu k) : B1 fun x => ro (d x) := by
  refine ⟨4, by simp, fun f h => ?_⟩
  --> f : X → ℝ;  h : Ts f
  --> ⊢ (L2 fun x => (fun x => ro (d x)) x * f x) ∧ (ns fun x => (fun x => ro (d x)) x * f x) ≤ 4 * (Kin f + ns f)
  have cf := h.s.continuous
  --> cf : Continuous f
  have key (e : ℝ) (he : 0 < e) : ∫⁻ x, ENNReal.ofReal ((‖d x‖^2+e)⁻¹*(f x*f x)) ≤ ENNReal.ofReal (4*Kin f) := by
    have ne (y : Space) : ‖y‖^2+e ≠ 0 := by positivity
    have cw : Continuous fun x => (‖d x‖^2+e)⁻¹ := Continuous.inv₀ (by fun_prop) fun _ => ne _
    have ck (k) : Continuous fun x => d x k := by fun_prop
    have a (k) := ibp i k (h.mul h) (F := fun x => d x k*(‖d x‖^2+e)⁻¹) (G := fun x => (‖d x‖^2+e)⁻¹-2*(d x k*(‖d x‖^2+e)⁻¹)^2)
      (.cont ((ck k).mul cw)) (.cont (cw.sub (continuous_const.mul (((ck k).mul cw).pow 2)))) fun x _ =>
      (LD.lift d ((ldc _ _ k).mul (((ldsq' k _).add (.const e)).comp (hasDerivAt_inv (ne _)))) (hd k x)).cg (by simp only [uu_ap, kr, if_true, ← inv_pow]; /-> k : Fin 3;  x : X;  x✝ : Om x  ⊢ 1 * (‖d x‖ ^ 2 + e)⁻¹ + (d x).ofLp k * (-(‖d x‖ ^ 2 + e)⁻¹ ^ 2 * (2 * (d x).ofLp k + 0)) = (‖d x‖ ^ 2 + e)⁻¹ - 2 * ((d x).ofLp k * (‖d x‖ ^ 2 + e)⁻¹) ^ 2 -/ ring)
    --> a : ∀ (k : Fin 3), Has (fun x => ((‖d x‖ ^ 2 + e)⁻¹ - 2 * ((d x).ofLp k * (‖d x‖ ^ 2 + e)⁻¹) ^ 2) * (f x * f x) + (d x).ofLp k * (‖d x‖ ^ 2 + e)⁻¹ * pd i k (fun x => f x * f x) x) 0
    have J := B2.cont cw _ (h.mul h)
    --> J : Integrable (fun x => (‖d x‖ ^ 2 + e)⁻¹ * (f x * f x)) volume
    rw [← ofReal_integral_eq_lintegral_ofReal J (.of_forall fun x => mul_nonneg (by positivity) (mul_self_nonneg _))]
    --> ⊢ ENNReal.ofReal (∫ (x : X), (‖d x‖ ^ 2 + e)⁻¹ * (f x * f x) ∂volume) ≤ ENNReal.ofReal (4 * Kin f)
    apply ENNReal.ofReal_le_ofReal
    --> ⊢ ∫ (x : X), (‖d x‖ ^ 2 + e)⁻¹ * (f x * f x) ∂volume ≤ 4 * Kin f
    have := Has.le ⟨J,rfl⟩ (((Has.sum0 a).mul 2).add ((Has.sum fun k => (h.d (ee i k)).l2.sq).mul 4)) fun x => by
      --> x : X
      --> ⊢ (‖d x‖ ^ 2 + e)⁻¹ * (f x * f x) ≤ 2 * ∑ i_1, (((‖d x‖ ^ 2 + e)⁻¹ - 2 * ((d x).ofLp i_1 * (‖d x‖ ^ 2 + e)⁻¹) ^ 2) * (f x * f x) + (d x).ofLp i_1 * (‖d x‖ ^ 2 + e)⁻¹ * pd i i_1 (fun x => f x * f x) x) + 4 * ∑ i_1, dd (ee i i_1) f x ^ 2
      have w0 : 0 ≤ (‖d x‖^2+e)⁻¹ := by positivity
      have w1 := inv_mul_cancel₀ (ne (d x))
      --> w1 : (‖d x‖ ^ 2 + e)⁻¹ * (‖d x‖ ^ 2 + e) = 1
      simp only [Fin.sum_univ_three, pd, h.dm h]
      generalize (‖d x‖^2+e)⁻¹ = w at *
      --> w : ℝ;  w0 : 0 ≤ w;  w1 : w * (‖d x‖ ^ 2 + e) = 1  ⊢ (long)
      rw [nsq] at w1
      --> w1 : w * ((d x).ofLp 0 ^ 2 + (d x).ofLp 1 ^ 2 + (d x).ofLp 2 ^ 2 + e) = 1  ⊢ (long)
      have s (k) := sq_nonneg (2*dd (ee i k) f x+d x k*w*f x)
      --> s : ∀ (k : Fin 3), 0 ≤ (2 * dd (ee i k) f x + (d x).ofLp k * w * f x) ^ 2  ⊢ (long)
      have : 0 ≤ e*w^2*f x^2 := by positivity
      linear_combination s 0+s 1+s 2+5*this+5*w*f x^2*w1
    --> this : ∫ (x : X), (‖d x‖ ^ 2 + e)⁻¹ * (f x * f x) ≤ 2 * 0 + 4 * ∑ i_1, ns (dd (ee i i_1) f)
    linarith [Kin1 f i]
  have m : Measurable fun x => ro (d x)*f x := by unfold ro; /-> ⊢ Measurable fun x => ‖d x‖⁻¹ * f x -/ fun_prop
  have l : ∫⁻ x, ENNReal.ofReal ((ro (d x)*f x)^2) ≤ ENNReal.ofReal (4*Kin f) := by
    refine le_trans (lintegral_mono fun x => ?_) ((lintegral_liminf_le (u := atTop) (f := fun (n : ℕ) x => ENNReal.ofReal ((‖d x‖^2+1/(n+1))⁻¹*(f x*f x))) (by fun_prop)).trans
      (liminf_le_of_frequently_le' (.of_forall fun n => key _ (by positivity))))
    --> x : X  ⊢ … ≤ liminf (fun i => ENNReal.ofReal ((‖d x‖ ^ 2 + 1 / (↑i + 1))⁻¹ * (f x * f x))) atTop
    by_cases z : d x = 0
    --> z : d x = 0
    · simp [ro, z]
    --> z : ¬d x = 0
    bt
    rw [(ENNReal.tendsto_ofReal (((tendsto_one_div_add_atTop_nhds_zero_nat.const_add (‖d x‖^2)).inv₀ (by simpa using z)).mul_const (f x*f x))).liminf_eq]
    --> ⊢ ENNReal.ofReal ((ro (d x) * f x) ^ 2) ≤ ENNReal.ofReal ((‖d x‖ ^ 2 + 0)⁻¹ * (f x * f x))
    apply ENNReal.ofReal_le_ofReal; unfold ro; apply le_of_eq; /-> ⊢ (‖d x‖⁻¹ * f x) ^ 2 = (‖d x‖ ^ 2 + 0)⁻¹ * (f x * f x) -/ ring
  have n : 0 ≤ᵐ[volume] fun x => (ro (d x)*f x)^2 := .of_forall fun x => sq_nonneg _
  have J : Integrable fun x => (ro (d x)*f x)^2 := ⟨(m.pow_const 2).aestronglyMeasurable, (hasFiniteIntegral_iff_ofReal n).2 (l.trans_lt (by finiteness))⟩
  rw [← ofReal_integral_eq_lintegral_ofReal J n, ENNReal.ofReal_le_ofReal_iff (by linarith [Kin0 f])] at l
  --> l : ∫ (x : X), (ro (d x) * f x) ^ 2 ≤ 4 * Kin f
  have := L2.dom ⟨J,rfl⟩ m.aestronglyMeasurable fun _ => le_rfl
  --> this : (L2 fun x => ro (d x) * f x) ∧ (ns fun x => ro (d x) * f x) ≤ ∫ (x : X), (ro (d x) * f x) ^ 2
  exact ⟨this.1, by linarith [this.2, ns0 f]⟩
lemma b1n (i a) : B1 fun x => ro (x i-Rn a) := hardy i _ (by fun_prop) (by intros; simp [ee_ap, kr]; /-> k✝ : Fin 3;  x✝ : X;  t✝ : ℝ  ⊢ x✝ i + t✝ • uu k✝ - Rn a = x✝ i - Rn a + t✝ • uu k✝ -/ abel)
lemma b1e (i j) : B1 fun x => ro (x i-x j) := by
  by_cases h : j = i
  --> h : j = i
  · simpa [h] using (B0.const (ro 0)).b1
  --> h : ¬j = i
  exact hardy i _ (by fun_prop) (by intros; simp [ee_ap, kr, h]; /-> k✝ : Fin 3;  x✝ : X;  t✝ : ℝ  ⊢ x✝ i + t✝ • uu k✝ - x✝ j = x✝ i - x✝ j + t✝ • uu k✝ -/ abel)
def Vc (x : X) := ∑ i, (1/2*∑ j, ro (x i-x j)+∑ a, (-(Zn a:ℝ))*ro (x i-Rn a))
def E0 := nuclearRepulsion nuclei-system.groundEnergy
def U (x : X) := Vc x+E0
lemma b1V : B1 Vc := .sum fun i => ((B0.const _).m1 (.sum (b1e i))).add (.sum fun a => (B0.const _).m1 (b1n i a))
lemma b1U : B1 U := b1V.add (B0.const _).b1
def TT (f : X → ℝ) (x : X) := (-1/2)*∑ i, ∑ k, pd i k (pd i k f) x
def H (f : X → ℝ) (x : X) := TT f x+U x*f x
def Q (f g : X → ℝ) := ip (H f) g
lemma Ts.T (p : Ts f) : Ts (TT f) := (Ts.sum fun _ => .sum fun _ => (p.d _).d _).cm _
lemma Ts.h (p : Ts f) : L2 (H f) := p.T.l2.add (b1U.l2 p)
lemma Ts.hT (p : Ts f) (q : Ts g) : Has (fun x => 1/2*∑ i, ∑ k, pd i k f x*pd i k g x) (ip (TT f) g) :=
  ((p.T.l2.has q.l2).add ((Has.sum0 fun i => .sum0 fun k => (p.d (ee i k)).ib q i k).mul (1/2))).cg fun x => by
    --> ⊢ TT f x * g x + 1 / 2 * ∑ i, ∑ i_1, (pd i i_1 (dd (ee i i_1) f) x * g x + dd (ee i i_1) f x * pd i i_1 g x) = 1 / 2 * ∑ i, ∑ k, pd i k f x * pd i k g x
    simp only [TT, Finset.sum_add_distrib, ← Finset.sum_mul]; /-> ⊢ (-1 / 2 * ∑ i, ∑ k, pd i k (pd i k f) x) * g x + 1 / 2 * ((∑ i, ∑ i_1, pd i i_1 (dd (ee i i_1) f) x) * g x + ∑ x_1, ∑ x_2, dd (ee x_1 x_2) f x * pd x_1 x_2 g x) = … -/ ring
lemma Ts.hq (p : Ts f) (q : Ts g) : Has (fun x => H f x*g x) (Q f g) := p.h.has q.l2
lemma Ts.hQ (p : Ts f) (q : Ts g) : Has (fun x => 1/2*∑ i, ∑ k, pd i k f x*pd i k g x+U x*(f x*g x)) (Q f g) :=
  (((p.hq q).sub (p.T.l2.has q.l2)).add (p.hT q)).cg (by unfold H; /-> ⊢ ∀ (x : X), (TT f x + U x * f x) * g x - TT f x * g x + 1 / 2 * ∑ i, ∑ k, pd i k f x * pd i k g x = 1 / 2 * ∑ i, ∑ k, pd i k f x * pd i k g x + U x * (f x * g x) -/ rg)
lemma Ts.Qc (p : Ts f) (q : Ts g) : Q f g = Q g f := (p.hQ q).eq (q.hQ p) fun x => by simp only [mul_comm]
lemma Ts.hQ2 (p : Ts f) : Has (fun x => 1/2*∑ i, ∑ k, pd i k f x^2+U x*f x^2) (Q f f) := by simpa only [sq] using p.hQ p
end
section
variable {f g F G ψ φ : X → ℝ}
lemma Ts.lc (p : Ts f) (q : Ts g) (a b : ℝ) : Ts fun x => a*f x+b*g x := (p.cm a).add (q.cm b)
lemma Ts.dl (p : Ts f) (q : Ts g) (a b : ℝ) (v) : dd v (fun x => a*f x+b*g x) = fun x => a*dd v f x+b*dd v g x :=
  funext fun _ => (p.lc q a b).de ((p.ld.cm a).add (q.ld.cm b))
lemma Ts.Tl (p : Ts f) (q : Ts g) (a b : ℝ) (x) : TT (fun x => a*f x+b*g x) x = a*TT f x+b*TT g x := by
  simp only [TT, pd, p.dl q, (p.d _).dl (q.d _), Finset.sum_add_distrib, ← Finset.mul_sum]; /-> ⊢ -1 / 2 * (a * ∑ i, ∑ i_1, dd (ee i i_1) (dd (ee i i_1) f) x + b * ∑ i, ∑ i_1, dd (ee i i_1) (dd (ee i i_1) g) x) = a * (-1 / 2 * ∑ x_1, ∑ x_2, dd (ee x_1 x_2) (dd (ee x_1 x_2) f) x) + b * (-1 / 2 * ∑ x_1, ∑ x_2, dd (ee x_1 x_2) (dd (ee x_1 x_2) g) x) -/ ring
lemma Ts.Hl (p : Ts f) (q : Ts g) (a b : ℝ) (x) : H (fun x => a*f x+b*g x) x = a*H f x+b*H g x := by
  simp only [H, p.Tl q]; /-> ⊢ a * TT f x + b * TT g x + U x * (a * f x + b * g x) = a * (TT f x + U x * f x) + b * (TT g x + U x * g x) -/ ring
lemma Ts.Hs (p : Ts f) (a : ℝ) (x) : H (fun x => a*f x) x = a*H f x := by simpa using p.Hl p a 0 x
lemma ipl (h : L2 F) (p : Ts f) (q : Ts g) (a b : ℝ) : ip F (fun x => a*f x+b*g x) = a*ip F f+b*ip F g :=
  (h.has (p.lc q a b).l2).eq (((h.has p.l2).mul a).add ((h.has q.l2).mul b))
lemma ips (F f : X → ℝ) (a : ℝ) : ip F (fun x => a*f x) = a*ip F f := by
  simp only [ip, mul_left_comm _ a, integral_const_mul]
lemma nss (f : X → ℝ) (a : ℝ) : ns (fun x => a*f x) = a^2*ns f := by unfold ns; rw [ips, ipc, ips]; /-> ⊢ a * (a * ip f f) = a ^ 2 * ip f f -/ ring
lemma nsl (p : Ts f) (q : Ts g) (a b : ℝ) : ns (fun x => a*f x+b*g x) = a^2*ns f+2*a*b*ip f g+b^2*ns g :=
  (p.lc q a b).l2.sq.eq (((p.l2.sq.mul _).add ((p.l2.has q.l2).mul _)).add (q.l2.sq.mul _))
lemma Ql (p : Ts f) (q : Ts g) (a b : ℝ) : Q (fun x => a*f x+b*g x) (fun x => a*f x+b*g x) = a^2*Q f f+2*a*b*Q f g+b^2*Q g g := by
  have l := p.lc q a b
  --> l : Ts fun x => a * f x + b * g x
  have := (l.hq l).eq (((((p.hq p).mul (a^2)).add ((p.hq q).mul (a*b))).add ((q.hq p).mul (a*b))).add ((q.hq q).mul (b^2))) fun x => by rw [p.Hl q]; /-> x : X  ⊢ (a * H f x + b * H g x) * (a * f x + b * g x) = a ^ 2 * (H f x * f x) + a * b * (H f x * g x) + a * b * (H g x * f x) + b ^ 2 * (H g x * g x) -/ ring
  --> this : (Q (fun x => a * f x + b * g x) fun x => a * f x + b * g x) = a ^ 2 * Q f f + a * b * Q f g + a * b * Q g f + b ^ 2 * Q g g
  rw [this, q.Qc p]; /-> ⊢ a ^ 2 * Q f f + a * b * Q f g + a * b * Q f g + b ^ 2 * Q g g = … -/ ring
lemma Qs (p : Ts f) (a : ℝ) : Q (fun x => a*f x) (fun x => a*f x) = a^2*Q f f := by simpa using Ql p p a 0
structure PT (f : X → ℝ) : Prop where
  t : Ts f
  p : Pauli 6 f
lemma PT.lc (p : PT f) (q : PT g) (a b : ℝ) : PT fun x => a*f x+b*g x :=
  ⟨p.t.lc q.t a b, fun i j n s x => by bt; rw [p.p i j n s, q.p i j n s]; /-> ⊢ a * -f x + b * -g x = -(a * f x + b * g x) -/ ring⟩
lemma PT.cm (p : PT f) (a : ℝ) : PT fun x => a*f x := by simpa using p.lc p a 0
lemma st : system.IsState f ↔ PT f ∧ ns f = 1 := by
  simp only [Particles.IsState, sq]
  --> ⊢ ContDiff ℝ (↑⊤) f ∧ HasCompactSupport f ∧ system.Allowed f ∧ ∫ (x : Fin 11 → Space), f x * f x = 1 ↔ PT f ∧ ns f = 1
  exact ⟨fun ⟨a,b,c,d⟩ => ⟨⟨⟨a,b⟩,c⟩,d⟩, fun ⟨⟨⟨a,b⟩,c⟩,d⟩ => ⟨a,b,c,d⟩⟩
lemma pot (x) : system.potential x = U x+system.groundEnergy := by
  have a : ∑ i : Fin 11, ∑ j, ro (x i-x j) = 2*∑ i, ∑ j ∈ Finset.Iio i, 1/‖x i-x j‖ := by
    have (i j : Fin 11) : ro (x i-x j) = (if j < i then 1/‖x i-x j‖ else 0)+(if i < j then 1/‖x j-x i‖ else 0) := by
      rcases lt_trichotomy i j with h|h|h
      --> h : i < j
      · simp [ro, h, h.not_gt, norm_sub_rev]
      --> h : i = j
      · simp [ro, h]
      --> h : j < i
      · simp [ro, h, h.not_gt]
    simp only [this, Finset.sum_add_distrib]
    --> ⊢ ((∑ x_1, ∑ x_2, if x_2 < x_1 then 1 / ‖x x_1 - x x_2‖ else 0) + ∑ x_1, ∑ x_2, if x_1 < x_2 then 1 / ‖x x_2 - x x_1‖ else 0) = 2 * ∑ i, ∑ j < i, 1 / ‖x i - x j‖
    rw [Finset.sum_comm (f := fun i j => if i < j then 1/‖x j-x i‖ else 0)]
    --> ⊢ (… + ∑ y, ∑ x_1, if x_1 < y then 1 / ‖x y - x x_1‖ else 0) = 2 * ∑ i, ∑ j < i, 1 / ‖x i - x j‖
    simp only [← Finset.sum_filter, Finset.filter_gt_eq_Iio]; /-> ⊢ ∑ x_1, ∑ x_2 < x_1, 1 / ‖x x_1 - x x_2‖ + ∑ x_1, ∑ x_2 < x_1, 1 / ‖x x_1 - x x_2‖ = 2 * ∑ x_1, ∑ x_2 < x_1, 1 / ‖x x_1 - x x_2‖ -/ ring
  have b (y : Space) : (nuclei.map fun n => n.1/‖y-n.2‖).sum = -∑ a, (-(Zn a:ℝ))*ro (y-Rn a) := by
    simp [nuclei, Fin.sum_univ_succ, Zn, Rn, ro]; ring
  show coulomb nuclei x+nuclearRepulsion nuclei = _
  --> ⊢ coulomb nuclei x + nuclearRepulsion nuclei = U x + system.groundEnergy
  simp only [coulomb, b, U, Vc, E0, sub_neg_eq_add, Finset.sum_add_distrib, ← Finset.mul_sum, a]; /-> ⊢ ∑ x_1, ∑ j < x_1, 1 / ‖x x_1 - x j‖ + ∑ x_1, ∑ a, -↑(Zn a) * ro (x x_1 - Rn a) + nuclearRepulsion nuclei = 1 / 2 * (2 * ∑ x_1, ∑ j < x_1, 1 / ‖x x_1 - x j‖) + ∑ x_1, ∑ a, -↑(Zn a) * ro (x x_1 - Rn a) + (nuclearRepulsion nuclei - system.groundEnergy) + system.groundEnergy -/ ring
lemma en (s : system.IsState f) : system.energy f = Q f f+system.groundEnergy := by
  obtain ⟨p,n⟩ := st.1 s
  --> p : PT f;  n : ns f = 1
  refine ((p.t.hQ2.add (p.t.l2.sq.mul system.groundEnergy)).cg (fun x => ?_) (by rw [n]; ring)).2
  --> x : X
  --> ⊢ 1 / 2 * ∑ i, ∑ k, pd i k f x ^ 2 + U x * f x ^ 2 + system.groundEnergy * f x ^ 2 = kinetic system.mass f x + system.potential x * f x ^ 2
  have (i : _) : system.mass i = 1 := rfl
  simp only [pot, kinetic, this, ← Finset.sum_div, pd, dd, ee, uu]; /-> ⊢ 1 / 2 * ∑ i, ∑ k, (fderiv ℝ f x) (Pi.single i (EuclideanSpace.single k 1)) ^ 2 + U x * f x ^ 2 + system.groundEnergy * f x ^ 2 = (∑ i, ∑ i_1, (fderiv ℝ f x) (Pi.single i (EuclideanSpace.single i_1 1)) ^ 2) / (2 * 1) + (U x + system.groundEnergy) * f x ^ 2 -/ ring
lemma coer : ∃ C, ∀ f, Ts f → Kin f ≤ 4*Q f f+C*ns f := by
  obtain ⟨C,c,h⟩ := b1U
  --> C : ℝ;  c : C ≥ 0
  --> h : ∀ (f : X → ℝ), Ts f → (L2 fun x => U x * f x) ∧ (ns fun x => U x * f x) ≤ C * (Kin f + ns f)
  refine ⟨4*C+5, fun f p => ?_⟩
  --> f : X → ℝ;  p : Ts f  ⊢ Kin f ≤ 4 * Q f f + (4 * C + 5) * ns f
  have a := p.l2.am (h f p).1 (-2*(C+1))
  --> a : (2 * (-2 * (C + 1)) * ip f fun x => U x * f x) ≤ (-2 * (C + 1)) ^ 2 * ns f + ns fun x => U x * f x
  have b := p.hQ2.eq ((p.kin.mul (1/2)).add (p.l2.has (h f p).1))
  --> b : Q f f = 1 / 2 * Kin f + ip f fun x => U x * f x
  apply le_of_mul_le_mul_left _ (show 0 < C+1 by linarith)
  --> ⊢ (C + 1) * Kin f ≤ (C + 1) * (4 * Q f f + (4 * C + 5) * ns f)
  rw [b]; /-> ⊢ (C + 1) * Kin f ≤ (C + 1) * (4 * (1 / 2 * Kin f + ip f fun x => U x * f x) + (4 * C + 5) * ns f) -/ linarith [(h f p).2, Kin0 f, ns0 f]
lemma Ts.z (p : Ts f) (h : ns f = 0) : f = fun _ => 0 := by
  ext x; by_contra n
  --> x : X;  n : ¬f x = 0  ⊢ False
  exact ((p.mul p).s.continuous.integral_pos_of_hasCompactSupport_nonneg_nonzero (p.mul p).c (fun x => mul_self_nonneg _) (mul_ne_zero n n)).ne' h
lemma PT.nm (p : PT f) (h : ns f ≠ 0) : ∃ a : ℝ, a^2*ns f = 1 ∧ system.IsState fun x => a*f x := by
  have : ((√(ns f))⁻¹)^2*ns f = 1 := by rw [inv_pow, Real.sq_sqrt (ns0 f), inv_mul_cancel₀ h]
  exact ⟨_, this, st.2 ⟨p.cm _, by rw [nss, this]⟩⟩
lemma PT.Q0 (p : PT f) : 0 ≤ Q f f := by
  by_cases h : ns f = 0
  --> h : ns f = 0
  · simp [p.t.z h, Q, ip]
  --> h : ¬ns f = 0
  obtain ⟨a,e,s⟩ := p.nm h
  --> a : ℝ;  e : a ^ 2 * ns f = 1;  s : system.IsState fun x => a * f x
  obtain ⟨C,c⟩ := coer
  --> C : ℝ;  c : ∀ (f : X → ℝ), Ts f → Kin f ≤ 4 * Q f f + C * ns f
  have : system.groundEnergy ≤ _ := csInf_le ⟨system.groundEnergy-C/4, by
    --> ⊢ system.groundEnergy - C / 4 ∈ lowerBounds (system.energy '' {ψ | system.IsState ψ})
    rintro _ ⟨g,s,rfl⟩; have := c g (st.1 s).1.t; rw [(st.1 s).2] at this; linarith [en s, Kin0 g]⟩ ⟨_,s,rfl⟩
  --> this : system.groundEnergy ≤ system.energy fun x => a * f x
  rw [en s, Qs p.t] at this
  --> this : system.groundEnergy ≤ a ^ 2 * Q f f + system.groundEnergy
  nlinarith [ns0 f]
lemma PT.am (p : PT f) (q : PT g) (t : ℝ) : 2*t*Q f g ≤ t^2*Q f f+Q g g := by
  have := (p.lc q t (-1)).Q0; rw [Ql p.t q.t] at this; /-> this : 0 ≤ t ^ 2 * Q f f + 2 * t * -1 * Q f g + (-1) ^ 2 * Q g g -/ linarith
lemma exS : ∃ f, system.IsState f := by
  let b : ContDiffBump (0:Space) := ⟨20,21,by norm_num,by norm_num⟩
  let f : X → ℝ := fun x => (Matrix.vandermonde fun i => x i 0).det*∏ i, b (x i)
  have p : PT f := by
    refine ⟨Ts.sm ⟨contDiff_prod fun i _ => b.contDiff.comp (by fun_prop), ?_⟩ ?_, fun i j n _ x => ?_⟩
    --> ⊢ HasCompactSupport fun x => ∏ i, ↑b (x i)
    · refine .intro (isCompact_univ_pi fun _ => b.hasCompactSupport) fun x h => ?_
      --> x : X;  h : x ∉ Set.univ.pi fun x => tsupport ↑b  ⊢ ∏ i, ↑b (x i) = 0
      simp only [Set.mem_univ_pi, not_forall] at h
      --> h : ∃ x_1, x x_1 ∉ tsupport ↑b
      obtain ⟨i,h⟩ := h
      --> i : Fin 11;  h : x i ∉ tsupport ↑b
      exact Finset.prod_eq_zero (Finset.mem_univ i) (image_eq_zero_of_notMem_tsupport h)
    --> ⊢ Sm fun x => (Matrix.vandermonde fun i => (x i).ofLp 0).det
    · simp only [Matrix.det_vandermonde]
      --> ⊢ Sm fun x => ∏ i, ∏ j > i, ((x j).ofLp 0 - (x i).ofLp 0)
      exact contDiff_prod fun i _ => contDiff_prod fun j _ => by fun_prop
    --> i j : Fin 11;  n : i ≠ j;  x✝ : ↑i < 6 ↔ ↑j < 6;  x : Fin 11 → Space
    --> ⊢ f (x ∘ ⇑(Equiv.swap i j)) = -f x
    · have := Matrix.det_permute (Equiv.swap i j) (Matrix.vandermonde fun i => x i 0)
      --> this : ((Matrix.vandermonde fun i => (x i).ofLp 0).submatrix (⇑(Equiv.swap i j)) id).det = ↑↑(Equiv.Perm.sign (Equiv.swap i j)) * (Matrix.vandermonde fun i => (x i).ofLp 0).det
      rw [Equiv.Perm.sign_swap n] at this
      --> this : … = ↑↑(-1) * …
      have e : (Matrix.vandermonde fun k => x (Equiv.swap i j k) 0) = (Matrix.vandermonde fun i => x i 0).submatrix (Equiv.swap i j) id := rfl
      simp only [f, Function.comp, e, this, Equiv.prod_comp (Equiv.swap i j) fun i => b (x i)]; /-> ⊢ ↑↑(-1) * (Matrix.vandermonde fun i => (x i).ofLp 0).det * ∏ i, ↑b (x i) = -((Matrix.vandermonde fun i => (x i).ofLp 0).det * ∏ i, ↑b (x i)) -/ simp
  obtain ⟨a,_,s⟩ := p.nm fun h => by
    --> h : ns f = 0  ⊢ False
    refine mul_ne_zero ?_ ?_ (congrFun (p.t.z h) fun i => (i.val:ℝ)•uu 0)
    --> ⊢ (Matrix.vandermonde fun i => ((fun i => ↑↑i • uu 0) i).ofLp 0).det ≠ 0
    · rw [Matrix.det_vandermonde_ne_zero_iff]; intro i j; /-> i j : Fin 11  ⊢ (fun i => ((fun i => ↑↑i • uu 0) i).ofLp 0) i = (fun i => ((fun i => ↑↑i • uu 0) i).ofLp 0) j → i = j -/ simp [kr, Fin.ext_iff]
    --> ⊢ ∏ i, ↑b ((fun i => ↑↑i • uu 0) i) ≠ 0
    · refine Finset.prod_ne_zero_iff.2 fun i _ => ?_
      --> i : Fin 11;  x✝ : i ∈ Finset.univ
      rw [b.one_of_mem_closedBall]; /-> ⊢ 1 ≠ 0 -/ simp
      --> ⊢ (fun i => ↑↑i • uu 0) i ∈ Metric.closedBall 0 b.rIn
      simp [norm_smul, uu, b]; /-> ⊢ ↑i ≤ 20 -/ omega
  --> a : ℝ;  left✝ : a ^ 2 * ns f = 1;  s : system.IsState fun x => a * f x
  exact ⟨_,s⟩
lemma E00 : 0 ≤ E0 := by
  obtain ⟨f,s⟩ := exS
  --> f : (Fin 11 → Space) → ℝ;  s : system.IsState f
  obtain ⟨p,n⟩ := st.1 s
  --> p : PT f;  n : ns f = 1
  have b : B1 fun x => ∑ i, ∑ j, ro (x i-x j) := .sum fun i => .sum (b1e i)
  obtain ⟨W,hW⟩ : ∃ W, Has _ W := ⟨_, (b.l2 p.t).has p.t.l2⟩
  --> W : ℝ;  hW : Has (fun x => (∑ i, ∑ j, ro (x i - x j)) * f x * f x) W
  have k (s : ℝ) (h : 0 < s) : 0 ≤ s^2/2*Kin f+s/2*W+E0*ns f := by
    have q : PT fun x => f (s•x) := ⟨⟨p.t.s.comp (by fun_prop), p.t.c.comp_smul h.ne'⟩, fun i j a b x => p.p i j a b (s•x)⟩
    have d (v x) : dd v (fun x => f (s•x)) x = s*dd v f (s•x) := by simp [dd, fderiv_comp_smul]
    have sc {F : X → ℝ} {a} (p : Has F a) : Has (fun x => F (s•x)) (|(s^Module.finrank ℝ X)⁻¹| *a) :=
      ⟨p.1.comp_smul h.ne', by rw [Measure.integral_comp_smul, p.2]; /-> F : X → ℝ;  a : ℝ;  p : Has F a  ⊢ |(s ^ Module.finrank ℝ X)⁻¹| • a = |(s ^ Module.finrank ℝ X)⁻¹| * a -/ rfl⟩
    refine nonneg_of_mul_nonneg_right (q.Q0.trans (q.t.hQ2.le (sc (((p.t.kin.mul _).add (hW.mul _)).add (p.t.l2.sq.mul _))) fun x => ?_)) (abs_pos.2 (inv_pos.2 (pow_pos h _)).ne')
    --> x : X
    --> ⊢ 1 / 2 * ∑ i, ∑ k, pd i k (fun x => f (s • x)) x ^ 2 + U x * f (s • x) ^ 2 ≤ s ^ 2 / 2 * ∑ i, ∑ k, pd i k f (s • x) ^ 2 + s / 2 * ((∑ i, ∑ j, ro ((s • x) i - (s • x) j)) * f (s • x) * f (s • x)) + E0 * f (s • x) ^ 2
    have r (i j) : ro (x i-x j) = s*ro ((s•x) i-(s•x) j) := by
      simp only [ro, Pi.smul_apply, ← smul_sub, norm_smul, Real.norm_of_nonneg h.le, mul_inv, mul_inv_cancel_left₀ h.ne']
    have z (a) : (0:ℝ) ≤ Zn a := by fin_cases a <;> simp [Zn]
    have : ∑ i, ∑ a, (-(Zn a:ℝ))*ro (x i-Rn a) ≤ 0 := Finset.sum_nonpos fun i _ => Finset.sum_nonpos fun a _ =>
      mul_nonpos_of_nonpos_of_nonneg (by linarith [z a]) (by unfold ro; /-> i : Fin 11;  x✝¹ : i ∈ Finset.univ;  a : Fin 6;  x✝ : a ∈ Finset.univ  ⊢ 0 ≤ ‖x i - Rn a‖⁻¹ -/ positivity)
    simp only [pd, d, U, Vc, r, mul_pow, Finset.sum_add_distrib, ← Finset.mul_sum]
    --> ⊢ 1 / 2 * (s ^ 2 * ∑ i, ∑ i_1, dd (ee i i_1) f (s • x) ^ 2) + (1 / 2 * (s * ∑ i, ∑ i_1, ro ((s • x) i - (s • x) i_1)) + ∑ x_1, ∑ a, -↑(Zn a) * ro (x x_1 - Rn a) + E0) * f (s • x) ^ 2 ≤ s ^ 2 / 2 * ∑ x_1, ∑ x_2, dd (ee x_1 x_2) f (s • x) ^ 2 + … + E0 * f (s • x) ^ 2
    linear_combination f (s•x)^2*this
  have c : Continuous fun s : ℝ => s^2/2*Kin f+s/2*W+E0*ns f := by fun_prop
  simpa [n] using ge_of_tendsto (c.continuousWithinAt (s := Set.Ioi 0) (x := 0)) (eventually_nhdsWithin_of_forall k)
lemma supI {S : Set ℝ} (h : ∀ a ∈ S, 0 ≤ a) : 0 ≤ sSup S := Real.sSup_nonneg h
lemma Rle {s B : ℝ} (hs : 0 < s) (h : ∀ f, PT f → 2*ip g f ≤ B+Q f f+s*ns f) :
    system.resolvent s g ≤ B ∧ ∀ f, PT f → 2*ip g f ≤ system.resolvent s g+Q f f+s*ns f := by
  have ub : B ∈ upperBounds ((fun φ => (∫ x, g x * φ x) ^ 2 / (system.energy φ - system.groundEnergy + s)) '' {φ | system.IsState φ}) := by
    rintro _ ⟨f,t,rfl⟩
    --> f : (Fin 11 → Space) → ℝ;  t : f ∈ {φ | system.IsState φ}
    --> ⊢ (fun φ => (∫ (x : X), g x * φ x) ^ 2 / (system.energy φ - system.groundEnergy + s)) f ≤ B
    obtain ⟨p,n⟩ := st.1 t
    --> p : PT f;  n : ns f = 1
    bt; rw [en t, div_le_iff₀' (by linarith [p.Q0])]
    --> ⊢ (∫ (x : X), g x * f x) ^ 2 ≤ (Q f f + system.groundEnergy - system.groundEnergy + s) * B
    refine disc (b := ip g f) fun t => ?_
    --> t : ℝ  ⊢ 2 * t * ip g f ≤ t ^ 2 * (Q f f + system.groundEnergy - system.groundEnergy + s) + B
    have := h _ (p.cm t); rw [ips, Qs p.t, nss, n] at this; /-> this : 2 * (t * ip g f) ≤ B + t ^ 2 * Q f f + s * (t ^ 2 * 1) -/ linarith
  refine ⟨csSup_le (Set.Nonempty.image _ exS) ub, fun f p => ?_⟩
  --> f : X → ℝ;  p : PT f
  have k (f) (t : system.IsState f) : ip g f^2/(Q f f+s) ≤ system.resolvent s g :=
    le_csSup ⟨_,ub⟩ ⟨f,t,by simp [en t, ip]⟩
  have r0 : 0 ≤ system.resolvent s g := by
    obtain ⟨f,t⟩ := exS; have := (st.1 t).1.Q0; /-> p : PT f✝;  f : (Fin 11 → Space) → ℝ;  t : system.IsState f;  this : 0 ≤ Q f f -/ exact le_trans (by positivity) (k f t)
  have q0 := p.Q0; have n0 := ns0 f
  --> q0 : 0 ≤ Q f f;  n0 : 0 ≤ ns f
  by_cases z : ns f = 0
  --> z : ns f = 0
  · simpa [p.t.z z, Q, ns, ip] using r0
  --> z : ¬ns f = 0
  obtain ⟨a,e,t⟩ := p.nm z
  --> a : ℝ;  e : a ^ 2 * ns f = 1;  t : system.IsState fun x => a * f x
  have := k _ t
  --> this : (ip g fun x => a * f x) ^ 2 / ((Q (fun x => a * f x) fun x => a * f x) + s) ≤ system.resolvent s g
  rw [ips, Qs p.t, div_le_iff₀ (by positivity)] at this
  --> this : (a * ip g f) ^ 2 ≤ system.resolvent s g * (a ^ 2 * Q f f + s)
  have a0 : a ≠ 0 := by rintro rfl; /-> e : 0 ^ 2 * ns f = 1;  t : system.IsState fun x => 0 * f x;  this : (0 * ip g f) ^ 2 ≤ system.resolvent s g * (0 ^ 2 * Q f f + s)  ⊢ False -/ simp at e
  have : ip g f^2 ≤ system.resolvent s g*(Q f f+s*ns f) :=
    le_of_mul_le_mul_left (a := a^2) (by linear_combination this-system.resolvent s g*s*e) (by positivity)
  exact le_of_sq_le_sq (by linarith [sq_nonneg (system.resolvent s g-(Q f f+s*ns f))]) (by positivity)
lemma Rge {s : ℝ} (hs : 0 < s) (q : L2 g) (p : PT f) : ip g f^2 ≤ (Q f f+s*ns f)*system.resolvent s g := by
  refine disc fun t => ?_
  --> t : ℝ  ⊢ 2 * t * ip g f ≤ t ^ 2 * (Q f f + s * ns f) + system.resolvent s g
  have := (Rle (g := g) (B := ns g/s) hs fun f p => by
    --> p✝ : PT f✝  ⊢ 2 * ip g f ≤ ns g / s + Q f f + s * ns f
    have := p.t.l2.am q s; rw [ipc] at this
    --> this : 2 * s * ip g f ≤ s ^ 2 * ns f + ns g
    have := mul_nonneg hs.le p.Q0
    --> this : 0 ≤ s * Q f f
    field_simp; linarith).2 _ (p.cm t)
  --> this : (2 * ip g fun x => t * f x) ≤ (system.resolvent s g + Q (fun x => t * f x) fun x => t * f x) + s * ns fun x => t * f x
  rw [ips, Qs p.t, nss] at this; /-> this : 2 * (t * ip g f) ≤ system.resolvent s g + t ^ 2 * Q f f + s * (t ^ 2 * ns f) -/ linarith
lemma Rpos {s : ℝ} (hs : 0 < s) (t : system.IsState f) : 0 < system.resolvent s f := by
  obtain ⟨p,n⟩ := st.1 t
  --> p : PT f;  n : ns f = 1
  have := Rge hs p.t.l2 p
  --> this : ip f f ^ 2 ≤ (Q f f + s * ns f) * system.resolvent s f
  rw [show ip f f = 1 from n] at this
  --> this : 1 ^ 2 ≤ (Q f f + s * ns f) * system.resolvent s f
  simp only [n] at this
  --> this : 1 ^ 2 ≤ (Q f f + s * 1) * system.resolvent s f
  nlinarith [p.Q0]
def RS (s : ℝ) (g : X → ℝ) := (fun φ => 2 * (∫ x, g x * φ x) ^ 2 / (system.energy φ - system.groundEnergy + 2.1 ^ 2 * system.resolvent s φ)) '' {φ | system.IsState φ}
lemma RSub {s : ℝ} (hs : 0 < s) (q : PT g) : 2/4.41*(Q g g+s*ns g) ∈ upperBounds (RS s g) := by
  rintro _ ⟨f,t,rfl⟩
  --> f : (Fin 11 → Space) → ℝ;  t : f ∈ {φ | system.IsState φ}
  --> ⊢ (fun φ => 2 * (∫ (x : X), g x * φ x) ^ 2 / (system.energy φ - system.groundEnergy + 2.1 ^ 2 * system.resolvent s φ)) f ≤ 2 / 4.41 * (Q g g + s * ns g)
  have p := (st.1 t).1
  --> p : PT f
  bt; rw [en t, div_le_iff₀ (by linarith [p.Q0, Rpos hs t])]
  --> ⊢ 2 * (∫ (x : X), g x * f x) ^ 2 ≤ 2 / 4.41 * (Q g g + s * ns g) * (Q f f + system.groundEnergy - system.groundEnergy + 2.1 ^ 2 * system.resolvent s f)
  have := Rge hs p.t.l2 q; rw [ipc] at this
  --> this : ip g f ^ 2 ≤ (Q g g + s * ns g) * system.resolvent s f
  change 2*ip g f^2 ≤ _
  --> ⊢ 2 * ip g f ^ 2 ≤ …
  linarith [mul_nonneg p.Q0 (add_nonneg q.Q0 (mul_nonneg hs.le (ns0 g)))]
lemma RS0 {s : ℝ} (hs : 0 < s) : 0 ≤ sSup (RS s g) := supI (by
  --> ⊢ ∀ a ∈ RS s g, 0 ≤ a
  rintro _ ⟨f,t,rfl⟩
  --> f : (Fin 11 → Space) → ℝ;  t : f ∈ {φ | system.IsState φ}
  --> ⊢ 0 ≤ (fun φ => 2 * (∫ (x : X), g x * φ x) ^ 2 / (system.energy φ - system.groundEnergy + 2.1 ^ 2 * system.resolvent s φ)) f
  exact div_nonneg (by positivity) (by linarith [en t, (st.1 t).1.Q0, Rpos hs t]))
lemma respU (q : PT g) : system.response 2.1 g ≤ 2/4.41*Q g g := by
  have k (s : ℝ) (h : 0 < s) : system.response 2.1 g ≤ 2/4.41*(Q g g+s*ns g) :=
    ciInf_le_of_le ⟨0, by rintro _ ⟨s,rfl⟩; exact RS0 s.2⟩ ⟨s,h⟩ (csSup_le (Set.Nonempty.image _ exS) (RSub h q))
  have c : Continuous fun s : ℝ => 2/4.41*(Q g g+s*ns g) := by fun_prop
  simpa using ge_of_tendsto (c.continuousWithinAt (s := Set.Ioi 0) (x := 0)) (eventually_nhdsWithin_of_forall k)
lemma RSl {s B : ℝ} (hs : 0 < s) (q : PT g) (p : PT φ) (h : ∀ f, PT f → 2*ip φ f ≤ B+Q f f+s*ns f) (t : ℝ) :
    4*t*ip g φ-2*t^2*(Q φ φ+4.41*B) ≤ sSup (RS s g) := by
  by_cases z : ns φ = 0
  --> z : ns φ = 0
  · have := h _ p
    --> this : 2 * ip φ φ ≤ B + Q φ φ + s * ns φ
    simp [p.t.z z, Q, ns, ip] at this ⊢
    --> this : 0 ≤ B  ⊢ -(2 * t ^ 2 * (4.41 * B)) ≤ sSup (RS s g)
    nlinarith [RS0 (g := g) hs, sq_nonneg t]
  --> z : ¬ns φ = 0
  obtain ⟨a,e,u⟩ := p.nm z
  --> a : ℝ;  e : a ^ 2 * ns φ = 1;  u : system.IsState fun x => a * φ x
  have a0 : a ≠ 0 := by rintro rfl; /-> e : 0 ^ 2 * ns φ = 1;  u : system.IsState fun x => 0 * φ x  ⊢ False -/ simp at e
  have r := (Rle (g := fun x => a*φ x) (B := a^2*B) hs fun f p => by
    --> f : X → ℝ;  p : PT f  ⊢ 2 * ip (fun x => a * φ x) f ≤ a ^ 2 * B + Q f f + s * ns f
    have := h _ (p.cm a⁻¹); rw [ips, Qs p.t, nss] at this
    --> this : 2 * (a⁻¹ * ip φ f) ≤ B + a⁻¹ ^ 2 * Q f f + s * (a⁻¹ ^ 2 * ns f)
    rw [ipc, ips, ipc]; have := mul_le_mul_of_nonneg_left this (sq_nonneg a); refine le_trans (le_of_eq ?_) (this.trans_eq ?_) <;> field_simp).1
  --> r : (system.resolvent s fun x => a * φ x) ≤ a ^ 2 * B
  refine le_trans ?_ (le_csSup ⟨_,RSub hs q⟩ ⟨_,u,rfl⟩)
  --> ⊢ … ≤ (fun φ => 2 * (∫ (x : X), g x * φ x) ^ 2 / (system.energy φ - system.groundEnergy + 2.1 ^ 2 * system.resolvent s φ)) fun x => a * φ x
  change _ ≤ 2*ip g _^2/_
  --> ⊢ … ≤ 2 * (ip g fun x => a * φ x) ^ 2 / ((system.energy fun x => a * φ x) - system.groundEnergy + 2.1 ^ 2 * system.resolvent s fun x => a * φ x)
  have d0 := Rpos hs u
  --> d0 : 0 < system.resolvent s fun x => a * φ x
  have q0 := (p.cm a).Q0
  --> q0 : 0 ≤ Q (fun x => a * φ x) fun x => a * φ x
  rw [en u, ips]; rw [Qs p.t] at q0 ⊢
  --> q0 : 0 ≤ a ^ 2 * Q φ φ
  --> ⊢ … ≤ 2 * (a * ip g φ) ^ 2 / (a ^ 2 * Q φ φ + system.groundEnergy - system.groundEnergy + …)
  obtain ⟨t,rfl⟩ : ∃ u, t = u*a := ⟨t/a, by field_simp⟩
  --> ⊢ 4 * (t * a) * ip g φ - 2 * (t * a) ^ 2 * (Q φ φ + 4.41 * B) ≤ …
  have k (x d : ℝ) (h : 0 < d) : 4*t*x-2*t^2*d ≤ 2*x^2/d := by rw [le_div_iff₀ h]; /-> ⊢ (4 * t * x - 2 * t ^ 2 * d) * d ≤ 2 * x ^ 2 -/ linarith [sq_nonneg (x-t*d)]
  refine le_trans ?_ (k _ _ (by linarith))
  --> ⊢ … ≤ 4 * t * (a * ip g φ) - 2 * t ^ 2 * …
  linarith [mul_le_mul_of_nonneg_left r (sq_nonneg t)]
lemma respL {J : X → ℝ} (q : PT g) (j : PT J) (p : PT F) (hg : ns g ≤ 121) (hF : Q F F ≤ 3)
    (hr : ns (fun x => H F x-J x) ≤ 1e-20) {t : ℝ} (ht : 0 ≤ t) :
    4*t*(ip g J-1e-5)-2*t^2*(1.00001*Q J J+4.55*Q F F+0.02) ≤ system.response 2.1 g := by
  refine le_ciInf fun ⟨s,hs⟩ => ?_
  --> x✝ : ↑(Set.Ioi 0);  s : ℝ;  hs : s ∈ Set.Ioi 0
  --> ⊢ … ≤ sSup ((fun φ => 2 * (∫ (x : Fin 11 → Space), g x * φ x) ^ 2 / (system.energy φ - system.groundEnergy + 2.1 ^ 2 * system.resolvent (↑⟨s, hs⟩) φ)) '' {φ | system.IsState φ})
  replace hs : 0 < s := hs
  --> ⊢ … ≤ sSup ((fun φ => … / (… + 2.1 ^ 2 * system.resolvent (↑⟨s, hs✝⟩) φ)) '' {φ | system.IsState φ})
  have b (f) (h : PT f) : 2*ip J f ≤ Q f f+1e-16*ns f+Q F F+1e-4 := by
    have l := p.t.h.sub j.t.l2
    --> l : L2 fun x => H F x - J x
    have := (h.t.l2.has l).eq ((p.t.hq h.t).sub (j.t.l2.has h.t.l2))
    --> this : (ip f fun x => H F x - J x) = Q F f - ip J f
    linarith [h.t.l2.am l (-1e-16), p.am h 1]
  obtain ⟨d,d0,d1,d2⟩ : ∃ d : ℝ, 0 < d ∧ d ≤ 1e-3 ∧ d ≤ s := ⟨min 1e-3 s, by positivity, min_le_left _ _, min_le_right _ _⟩
  let S := (fun f => Q f f+1e-16*ns f-2*ip J f) '' {f | PT f}
  obtain ⟨_,⟨e,he,rfl⟩,l⟩ := Real.lt_sInf_add_pos (s := S) ⟨_,g,q,rfl⟩ (mul_pos d0 d0)
  --> e : X → ℝ;  he : e ∈ {f | PT f};  l : (fun f => Q f f + 1e-16 * ns f - 2 * ip J f) e < sInf S + d * d
  replace he : PT e := he
  have k (f) (h : PT f) : 2*(ip J f-Q e f-1e-16*ip e f) ≤ d*(1+Q f f+1e-16*ns f) := by
    have := csInf_le (s := S) ⟨-4, by rintro _ ⟨f,h,rfl⟩; bt; linarith [b f h]⟩ ⟨_,he.lc h 1 d,rfl⟩
    --> this : sInf S ≤ (fun f => Q f f + 1e-16 * ns f - 2 * ip J f) fun x => 1 * e x + d * f x
    beta_reduce at this l
    --> l : Q e e + 1e-16 * ns e - 2 * ip J e < sInf S + d * d
    --> this : sInf S ≤ ((Q (fun x => 1 * e x + d * f x) fun x => 1 * e x + d * f x) + 1e-16 * ns fun x => 1 * e x + d * f x) - 2 * ip J fun x => 1 * e x + d * f x
    rw [Ql he.t h.t, nsl he.t h.t, ipl j.t.l2 he.t h.t] at this
    --> this : sInf S ≤ 1 ^ 2 * Q e e + 2 * 1 * d * Q e f + d ^ 2 * Q f f + 1e-16 * (1 ^ 2 * ns e + 2 * 1 * d * ip e f + d ^ 2 * ns f) - 2 * (1 * ip J e + d * ip J f)
    exact le_of_mul_le_mul_left (by linarith) d0
  have e0 := he.Q0; have n0 := ns0 e; have F0 := p.Q0
  --> e0 : 0 ≤ Q e e;  n0 : 0 ≤ ns e;  F0 : 0 ≤ Q F F
  have N : Q e e+1e-16*ns e ≤ 1.002*Q F F+0.002 := by
    have := k _ (he.cm (-1))
    --> this : 2 * (((ip J fun x => -1 * e x) - Q e fun x => -1 * e x) - 1e-16 * ip e fun x => -1 * e x) ≤ d * ((1 + Q (fun x => -1 * e x) fun x => -1 * e x) + 1e-16 * ns fun x => -1 * e x)
    rw [Qs he.t, nss, Q, ips, ips, ips] at this
    --> this : 2 * (-1 * ip J e - -1 * ip (H e) e - 1e-16 * (-1 * ip e e)) ≤ d * (1 + (-1) ^ 2 * Q e e + 1e-16 * ((-1) ^ 2 * ns e))
    change 2*(_-(-1)*Q e e-_*(-1*ns e)) ≤ _ at this
    --> this : 2 * (-1 * ip J e - -1 * Q e e - 1e-16 * (-1 * ns e)) ≤ d * (1 + (-1) ^ 2 * Q e e + 1e-16 * ((-1) ^ 2 * ns e))
    linarith [b e he, mul_le_mul_of_nonneg_right d1 e0, mul_le_mul_of_nonneg_right d1 n0]
  refine le_trans ?_ (RSl (B := 1.03*Q F F+0.004) hs q (j.lc he 1 (-1e-16)) (fun f h => ?_) t)
  --> ⊢ … ≤ (4 * t * ip g fun x => 1 * J x + -1e-16 * e x) - 2 * t ^ 2 * ((Q (fun x => 1 * J x + -1e-16 * e x) fun x => 1 * J x + -1e-16 * e x) + 4.41 * (1.03 * Q F F + 4e-3))
  · rw [ipl q.t.l2 j.t he.t, Ql j.t he.t]
    --> ⊢ … ≤ 4 * t * (1 * ip g J + -1e-16 * ip g e) - 2 * t ^ 2 * (1 ^ 2 * Q J J + 2 * 1 * -1e-16 * Q J e + (-1e-16) ^ 2 * Q e e + 4.41 * (1.03 * Q F F + 4e-3))
    gcongr 4*t*?_-2*t^2*?_
    --> ⊢ ip g J - 1e-5 ≤ 1 * ip g J + -1e-16 * ip g e
    · linarith [q.t.l2.am he.t.l2 1e7]
    --> ⊢ … + 4.41 * (1.03 * Q F F + 4e-3) ≤ 1.00001 * Q J J + 4.55 * Q F F + 2e-2
    · linarith [j.am he (-1), j.Q0]
  --> f : X → ℝ;  h : PT f
  --> ⊢ 2 * ip (fun x => 1 * J x + -1e-16 * e x) f ≤ 1.03 * Q F F + 4e-3 + Q f f + s * ns f
  · rw [ipc, ipl h.t.l2 j.t he.t, ipc f, ipc f]
    --> ⊢ 2 * (1 * ip J f + -1e-16 * ip e f) ≤ 1.03 * Q F F + 4e-3 + Q f f + s * ns f
    linarith [k f h, he.am h 1.02, h.Q0, mul_le_mul_of_nonneg_right d1 h.Q0, mul_le_mul_of_nonneg_right d2 (ns0 f), mul_nonneg hs.le (ns0 f)]
end
section
variable {f g F G ψ φ : X → ℝ}
lemma sec {g h : ℝ → ℝ} {a : ℝ} (m : ∀ t, g t ≤ g 0) (p : ∀ t, HasDerivAt g (h t) t) (q : HasDerivAt h a 0) : a ≤ 0 := by
  by_contra! n
  --> n : 0 < a  ⊢ False
  have e : deriv g = h := funext fun t => (p t).deriv
  have := isLocalMin_of_deriv_deriv_pos (f := g) (x₀ := 0) (by rwa [e, q.deriv]) (IsLocalMax.deriv_eq_zero (.of_forall m)) (p 0).continuousAt
  --> this : IsLocalMin g 0
  have c : g =ᶠ[𝓝 0] fun _ => g 0 := Eventually.mono this fun t h => le_antisymm (m t) h
  --> c : g =ᶠ[𝓝 0] fun x => g 0
  have := c.deriv.deriv_eq
  --> this : deriv (deriv g) 0 = deriv (deriv fun x => g 0) 0
  rw [e, q.deriv] at this; simp at this; /-> this : a = 0 -/ linarith
lemma ldx (i k j l) (x : X) : LD (ee i k) x (fun x => x j l) (kr j i*kr l k) := .aff (by simp [ee_ap])
lemma orth {c : ℝ} (hc : 1 ≤ c) {w : X → ℝ} (l : L2 w) (h : ∀ f, Ts f → ip (fun x => TT f x+c*f x) w = 0) : ns w = 0 := by
  have li := MemLp.locallyIntegrable l (by norm_num)
  --> li : LocallyIntegrable w volume
  let u (f : X → ℝ) := convolution w f (ContinuousLinearMap.mul ℝ ℝ) volume
  have sh {f} (p : Ts f) (x : X) : Ts fun y => f (x-y) := ⟨p.s.comp (by fun_prop), p.c.comp_homeomorph (Homeomorph.subLeft x)⟩
  have ds {f} (p : Ts f) (x v y : X) : LD v y (fun y => f (x-y)) (-1*dd v f (x-y)) :=
    (LD.lift (fun y => x-y) (w := -v) p.ld (by intro t; module)).cg (by simp [dd])
  have hu {f} (p : Ts f) (x) : Has (fun y => w y*f (x-y)) (u f x) := l.has (sh p x).l2
  have du {f} (p : Ts f) (v x) : LD v x (u f) (u (dd v f) x) := by
    have := (p.c.hasFDerivAt_convolution_right (ContinuousLinearMap.mul ℝ ℝ) li (p.s.of_le (by simp)) x).hasLineDerivAt v
    --> this : HasLineDerivAt ℝ (convolution w f (ContinuousLinearMap.mul ℝ ℝ) volume) ((convolution w (fderiv ℝ f) (ContinuousLinearMap.precompR X (ContinuousLinearMap.mul ℝ ℝ)) volume x) v) x v
    rw [convolution_precompR_apply _ li (p.c.fderiv ℝ) (p.s.continuous_fderiv (by simp))] at this
    --> this : HasLineDerivAt ℝ … (convolution w (fun a => (fderiv ℝ f a) v) (ContinuousLinearMap.mul ℝ ℝ) volume x) x v
    exact this
  have k {f} (p : Ts f) : u f 0 ≤ 0 := by
    by_contra! n
    --> n : 0 < u f 0  ⊢ False
    obtain ⟨e,e0,he⟩ : ∃ e : ℝ, 0 < e ∧ u f 0 = 40*e := ⟨u f 0/40, by linarith, by ring⟩
    have cu : Continuous (u f) := p.c.continuous_convolution_right _ li p.s.continuous
    have b (x) : u f x ≤ ns w+ns f := (hu p x).le (l.sq.add (p.l2.sq.mp (Measure.measurePreserving_sub_left _ x))) fun y => by nlinarith [sq_nonneg (w y-f (x-y))]
    let G (x : X) := u f x-e*∑ i, ∑ k, x i k^2
    have G0 : G 0 = u f 0 := by simp [G]
    obtain ⟨x,m⟩ := Continuous.exists_forall_ge' (f := G) (cu.sub (by fun_prop)) 0 (by
      --> ⊢ ∀ᶠ (x : X) in cocompact X, G x ≤ G 0
      filter_upwards [(tendsto_norm_cocompact_atTop (E := X)).eventually_gt_atTop √((ns w+ns f)/e)] with x hx
      --> x : X;  hx : √((ns w + ns f) / e) < ‖x‖
      obtain ⟨i,hi⟩ : ∃ i, √((ns w+ns f)/e) < ‖x i‖ := by
        by_contra! h; /-> h : ∀ (i : Fin 11), ‖x i‖ ≤ √((ns w + ns f) / e)  ⊢ False -/ exact hx.not_ge ((pi_norm_le_iff_of_nonneg (Real.sqrt_nonneg _)).2 h)
      have a := (Real.lt_sq_of_sqrt_lt hi).trans_le (Finset.single_le_sum (f := fun i => ‖x i‖^2) (fun _ _ => sq_nonneg _) (Finset.mem_univ i))
      --> a : (ns w + ns f) / e < ∑ x_1, ‖x x_1‖ ^ 2
      simp only [EuclideanSpace.real_norm_sq_eq, div_lt_iff₀ e0] at a
      --> a : ns w + ns f < (∑ x_1, ∑ x_2, (x x_1).ofLp x_2 ^ 2) * e
      rw [G0]; simp only [G]; /-> ⊢ u f x - e * ∑ x_1, ∑ x_2, (x x_1).ofLp x_2 ^ 2 ≤ u f 0 -/ linarith [b x])
    --> x : X;  m : ∀ (y : X), G y ≤ G x
    have s (i k) : u (pd i k (pd i k f)) x ≤ 2*e := by
      have a (x) : LD (ee i k) x G (u (pd i k f) x-2*e*x i k) :=
        ((du p _ x).sub ((LD.sum (s := .univ) fun j => LD.sum (s := .univ) fun l => (ldx i k j l x).sq).cm e)).cg (by simp [kr]; ring) fun _ => rfl
      have := sec (g := fun t => G (x+t•ee i k)) (fun t => by simpa using m _) (fun t => (a _).at) ((du (p.d (ee i k)) _ x).sub ((ldx i k i k x).cm (2*e)))
      --> this : u (dd (ee i k) (dd (ee i k) f)) x - 2 * e * (kr i i * kr k k) ≤ 0
      simpa [kr] using this
    have := (((sh p x).T.add ((sh p x).cm c)).l2.has l).eq (((Has.sum fun i => .sum fun k => hu ((p.d (ee i k)).d (ee i k)) x).mul (-1/2)).add ((hu p x).mul c)) fun y => by
      --> y : X
      --> ⊢ (TT (fun y => f (x - y)) y + c * f (x - y)) * w y = -1 / 2 * ∑ i, ∑ i_1, w y * dd (ee i i_1) (dd (ee i i_1) f) (x - y) + c * (w y * f (x - y))
      have (v : _) : dd v (dd v fun y => f (x-y)) y = dd v (dd v f) (x-y) := by
        rw [show dd v (fun y => f (x-y)) = _ from funext fun y => (sh p x).de (ds p x v y), ((sh (p.d v) x).cm _).de ((ds (p.d v) x v y).cm _)]; /-> ⊢ -1 * (-1 * dd v (dd v f) (x - y)) = dd v (dd v f) (x - y) -/ ring
      simp only [TT, pd, this, ← Finset.mul_sum]; /-> ⊢ (-1 / 2 * ∑ x_1, ∑ x_2, dd (ee x_1 x_2) (dd (ee x_1 x_2) f) (x - y) + c * f (x - y)) * w y = -1 / 2 * (w y * ∑ i, ∑ i_1, …) + c * (w y * f (x - y)) -/ ring
    --> this : ip (fun x_1 => TT (fun y => f (x - y)) x_1 + c * f (x - x_1)) w = -1 / 2 * ∑ i, ∑ i_1, u (dd (ee i i_1) (dd (ee i i_1) f)) x + c * u f x
    rw [h _ (sh p x)] at this
    --> this : 0 = -1 / 2 * ∑ i, ∑ i_1, u (dd (ee i i_1) (dd (ee i i_1) f)) x + c * u f x
    have s2 : ∑ i, ∑ k, u (dd (ee i k) (dd (ee i k) f)) x ≤ ∑ i : Fin 11, ∑ k : Fin 3, 2*e := by gcongr with i _ k; /-> i : Fin 11;  a✝¹ : i ∈ Finset.univ;  k : Fin 3;  a✝ : k ∈ Finset.univ  ⊢ u (dd (ee i k) (dd (ee i k) f)) x ≤ 2 * e -/ exact s i k
    simp at s2
    --> s2 : ∑ i, ∑ k, u (dd (ee i k) (dd (ee i k) f)) x ≤ 11 * (3 * (2 * e))
    have m0 := m 0; rw [G0] at m0; simp only [G] at m0
    --> m0 : u f 0 ≤ u f x - e * ∑ x_1, ∑ x_2, (x x_1).ofLp x_2 ^ 2
    have : 0 ≤ e*∑ i, ∑ k, x i k^2 := by positivity
    nlinarith
  have k2 {f} (p : Ts f) : ip w f ≤ 0 := by simpa [u, convolution_def, ip] using k (sh p 0)
  have := ae_eq_zero_of_integral_contDiff_smul_eq_zero li fun f a b => by
    --> f : X → ℝ;  a : ContDiff ℝ (↑⊤) f;  b : HasCompactSupport f  ⊢ ∫ (x : X), f x • w x = 0
    have p : Ts f := ⟨a,b⟩
    have := k2 (p.cm (-1)); rw [ips] at this
    --> this : -1 * ip w f ≤ 0
    change ip f w = 0; linarith [k2 p, ipc f w]
  --> this : ∀ᵐ (x : X), w x = 0
  exact integral_eq_zero_of_ae (this.mono fun x h => by simp [h])
lemma dens (A : (X → ℝ) → X → ℝ) (l : ∀ f, Ts f → L2 (A f))
    (li : ∀ f g, Ts f → Ts g → ∀ (a b : ℝ) x, A (fun x => a*f x+b*g x) x = a*A f x+b*A g x)
    (h : ∀ w, L2 w → (∀ f, Ts f → ip (A f) w = 0) → ns w = 0) (p : L2 g) {e : ℝ} (he : 0 < e) :
    ∃ f, Ts f ∧ ns (fun x => A f x-g x) ≤ e := by
  let S : Submodule ℝ (Lp ℝ 2 (volume : Measure X)) :=
    { carrier := {w | ∃ f, Ts f ∧ w =ᵐ[volume] A f}
      zero_mem' := ⟨_, Ts.zero.lc .zero 0 0, (Lp.coeFn_zero _ _ _).mono fun x h => by rw [h, li _ _ .zero .zero]; /-> x : X;  h : ↑↑0 x = 0 x  ⊢ 0 x = 0 * A (fun x => 0) x + 0 * A (fun x => 0) x -/ simp⟩
      add_mem' := fun {u v} ⟨f,p,a⟩ ⟨g,q,b⟩ => ⟨_, p.lc q 1 1, by
        --> p✝ : L2 g✝;  u v : ↥(Lp ℝ 2 volume);  x✝¹ : u ∈ {w | ∃ f, Ts f ∧ ↑↑w =ᵐ[volume] A f}
        --> x✝ : v ∈ {w | ∃ f, Ts f ∧ ↑↑w =ᵐ[volume] A f};  f : X → ℝ;  p : Ts f;  a : ↑↑u =ᵐ[volume] A f
        --> q : Ts g;  b : ↑↑v =ᵐ[volume] A g  ⊢ ↑↑(u + v) =ᵐ[volume] A fun x => 1 * f x + 1 * g x
        filter_upwards [a,b,Lp.coeFn_add u v] with x a b c; rw [c, li _ _ p q]; /-> x : X;  a : ↑↑u x = A f x;  b : ↑↑v x = A g x;  c : ↑↑(u + v) x = (↑↑u + ↑↑v) x  ⊢ (↑↑u + ↑↑v) x = 1 * A f x + 1 * A g x -/ simp [a,b]⟩
      smul_mem' := fun t u ⟨f,p,a⟩ => ⟨_, p.lc p t 0, by
        --> t : ℝ;  u : ↥(Lp ℝ 2 volume);  x✝ : u ∈ {w | ∃ f, Ts f ∧ ↑↑w =ᵐ[volume] A f};  f : X → ℝ;  p : Ts f
        --> a : ↑↑u =ᵐ[volume] A f  ⊢ ↑↑(t • u) =ᵐ[volume] A fun x => t * f x + 0 * f x
        filter_upwards [a,Lp.coeFn_smul t u] with x a c; rw [c, li _ _ p p]; simp [a]⟩ }
  have inn {u v : Lp ℝ 2 (volume : Measure X)} {f g} (a : u =ᵐ[volume] f) (b : v =ᵐ[volume] g) : inner ℝ u v = ip f g := by
    rw [MeasureTheory.L2.inner_def]; apply integral_congr_ae
    --> ⊢ (fun a => inner ℝ (↑↑u a) (↑↑v a)) =ᵐ[volume] fun a => f a * g a
    filter_upwards [a,b] with x a b; /-> x : X;  a : ↑↑u x = f x;  b : ↑↑v x = g x  ⊢ inner ℝ (↑↑u x) (↑↑v x) = f x * g x -/ simp [a,b,mul_comm]
  have : Dense (S : Set (Lp ℝ 2 (volume : Measure X))) := by
    rw [Submodule.dense_iff_topologicalClosure_eq_top, Submodule.topologicalClosure_eq_top_iff, Submodule.eq_bot_iff]
    --> ⊢ ∀ x ∈ Sᗮ, x = 0
    intro w hw
    --> w : ↥(Lp ℝ 2 volume);  hw : w ∈ Sᗮ  ⊢ w = 0
    rw [← inner_self_eq_zero (𝕜 := ℝ), inn .rfl .rfl]
    --> ⊢ ip ↑↑w ↑↑w = 0
    exact h _ (Lp.memLp w) fun f p => (inn (MemLp.coeFn_toLp (l f p)) .rfl).symm.trans (hw _ ⟨f,p,MemLp.coeFn_toLp (l f p)⟩)
  obtain ⟨u,⟨f,q,a⟩,d⟩ := this.exists_dist_lt (MemLp.toLp g p) (Real.sqrt_pos.2 he)
  --> u : ↥(Lp ℝ 2 volume);  d : dist (MemLp.toLp g p) u < √e;  f : X → ℝ;  q : Ts f
  --> a : ↑↑u =ᵐ[volume] A f
  have b := (Lp.coeFn_sub u _).trans (a.sub (MemLp.coeFn_toLp p))
  --> b : ↑↑(u - MemLp.toLp g p) =ᵐ[volume] A f - g
  rw [dist_eq_norm', Real.lt_sqrt (norm_nonneg _), ← real_inner_self_eq_norm_sq, inn b b] at d
  --> d : ip (A f - g) (A f - g) < e
  exact ⟨f,q,d.le⟩
lemma dens2 : ∃ c : ℝ, 1 ≤ c ∧ ∀ g, L2 g → ∀ e > 0, ∃ f, Ts f ∧ ns (fun x => H f x+c*f x-g x) ≤ e := by
  obtain ⟨C,C0,b⟩ := b1U
  --> C : ℝ;  C0 : C ≥ 0
  --> b : ∀ (f : X → ℝ), Ts f → (L2 fun x => U x * f x) ∧ (ns fun x => U x * f x) ≤ C * (Kin f + ns f)
  obtain ⟨c,hc⟩ : ∃ c, c = 8*C+1 := ⟨_,rfl⟩
  have c1 : 1 ≤ c := by linarith
  refine ⟨c,c1,fun g p e he => dens (fun f x => H f x+c*f x) (fun f p => p.h.add (p.l2.mul c)) (fun f g p q a b x => by rw [p.Hl q]; ring) (fun w l h => ?_) p he⟩
  --> g : X → ℝ;  p : L2 g;  e : ℝ;  he : e > 0;  w : X → ℝ;  l : L2 w
  --> h : ∀ (f : X → ℝ), Ts f → ip (fun x => H f x + c * f x) w = 0  ⊢ ns w = 0
  by_contra n
  --> n : ¬ns w = 0  ⊢ False
  have n := (ns0 w).lt_of_ne' n
  --> n : 0 < ns w
  obtain ⟨f,p,d⟩ := dens (fun f x => TT f x+c*f x) (fun f p => p.T.l2.add (p.l2.mul c)) (fun f g p q a b x => by rw [p.Tl q]; ring) (fun w => orth c1) l (e := ns w/100) (by linarith)
  --> f : X → ℝ;  p : Ts f;  d : (ns fun x => TT f x + c * f x - w x) ≤ ns w / 100
  have t := p.T.l2.add (p.l2.mul c)
  --> t : L2 fun x => TT f x + c * f x
  have k := (p.hT p).eq (p.kin.mul (1/2)) (by simp [sq])
  --> k : ip (TT f) f = 1 / 2 * Kin f
  have a := ((((p.T.l2.has p.l2).mul (2*c)).add (p.l2.sq.mul (c^2)))).le t.sq fun x => by linarith [sq_nonneg (TT f x)]
  --> a : 2 * c * ip (TT f) f + c ^ 2 * ns f ≤ ns fun x => TT f x + c * f x
  have u : 8*ns (fun x => U x*f x) ≤ ns fun x => TT f x+c*f x := by
    rw [k] at a; refine le_trans ?_ a; rw [hc]
    --> a : 2 * c * (1 / 2 * Kin f) + c ^ 2 * ns f ≤ ns fun x => TT f x + c * f x
    --> ⊢ (8 * ns fun x => U x * f x) ≤ 2 * (8 * C + 1) * (1 / 2 * Kin f) + (8 * C + 1) ^ 2 * ns f
    linarith [(b f p).2, Kin0 f, ns0 f, mul_nonneg C0 (ns0 f), mul_nonneg (sq_nonneg C) (ns0 f)]
  have := t.sq.le (((((p.h.add (p.l2.mul c)).has l).mul 2).add ((t.sub l).sq)).add (b f p).1.sq) fun x => by
    --> x : X
    --> ⊢ (TT f x + c * f x) ^ 2 ≤ 2 * ((H f x + c * f x) * w x) + (TT f x + c * f x - w x) ^ 2 + (U x * f x) ^ 2
    unfold H; /-> ⊢ (TT f x + c * f x) ^ 2 ≤ 2 * ((TT f x + U x * f x + c * f x) * w x) + (TT f x + c * f x - w x) ^ 2 + (U x * f x) ^ 2 -/ linarith [sq_nonneg (U x*f x+w x)]
  --> this : (ns fun x => TT f x + c * f x) ≤ (2 * ip (fun x => H f x + c * f x) w + ns fun x => TT f x + c * f x - w x) + ns fun x => U x * f x
  have v := l.sq.le ((t.sq.add (t.sub l).sq).mul 2) fun x => by linarith [sq_nonneg (2*(TT f x+c*f x)-w x)]
  --> v : ns w ≤ 2 * ((ns fun x => TT f x + c * f x) + ns fun x => TT f x + c * f x - w x)
  linarith [h f p]
abbrev Pm := Equiv.Perm (Fin 11)
def sg (s : Pm) : ℝ := ((Equiv.Perm.sign s : ℤ) : ℝ)
lemma sgm (s t) : sg (s*t) = sg s*sg t := by simp [sg]
lemma sg2 (s) : sg s^2 = 1 := by rcases Int.units_eq_one_or (Equiv.Perm.sign s) with h|h <;> simp [sg, h]
lemma Ts.pm (p : Ts f) (s : Pm) : Ts fun x : X => f (x ∘ s) :=
  ⟨p.s.comp (contDiff_pi.2 fun i => contDiff_apply ℝ Space (s i)), p.c.comp_homeomorph (LinearEquiv.funCongrLeft ℝ Space s).toContinuousLinearEquiv.toHomeomorph⟩
lemma Ts.dp (p : Ts f) (s : Pm) (i k) : pd (s i) k (fun x : X => f (x ∘ s)) = fun x => pd i k f (x ∘ s) :=
  funext fun x => (p.pm s).de (LD.lift (fun x : X => x ∘ s) p.ld fun t => by funext j; /-> j : Fin 11  ⊢ ((x + t • ee (s i) k) ∘ ⇑s) j = (x ∘ ⇑s + t • ee i k) j -/ simp [ee_ap, kr])
lemma Ts.Hp (p : Ts f) (s : Pm) (x) : H (fun x : X => f (x ∘ s)) x = H f (x ∘ s) := by
  have a : Vc x = Vc (x ∘ s) := by
    unfold Vc; rw [← Equiv.sum_comp s]; refine Finset.sum_congr rfl fun i _ => ?_
    --> i : Fin 11;  x✝ : i ∈ Finset.univ
    --> ⊢ 1 / 2 * ∑ j, ro (x (s i) - x j) + ∑ a, -↑(Zn a) * ro (x (s i) - Rn a) = 1 / 2 * ∑ j, ro ((x ∘ ⇑s) i - (x ∘ ⇑s) j) + ∑ a, -↑(Zn a) * ro ((x ∘ ⇑s) i - Rn a)
    rw [← Equiv.sum_comp s]; /-> ⊢ 1 / 2 * ∑ i_1, ro (x (s i) - x (s i_1)) + ∑ a, -↑(Zn a) * ro (x (s i) - Rn a) = … -/ rfl
  unfold H TT U; rw [← Equiv.sum_comp s, a]; /-> ⊢ -1 / 2 * ∑ i, ∑ k, pd (s i) k (pd (s i) k fun x => f (x ∘ ⇑s)) x + (Vc (x ∘ ⇑s) + E0) * (fun x => f (x ∘ ⇑s)) x = -1 / 2 * ∑ i, ∑ k, pd i k (pd i k f) (x ∘ ⇑s) + (Vc (x ∘ ⇑s) + E0) * f (x ∘ ⇑s) -/ simp only [p.dp, (p.d _).dp]
lemma mpp (s : Pm) : MeasurePreserving fun x : X => x ∘ s :=
  (volume_measurePreserving_piCongrLeft (fun _ => Space) s).symm
lemma Hsum {ι : Type} (s : Finset ι) {f : ι → X → ℝ} (p : ∀ i, Ts (f i)) (x) : H (fun x => ∑ i ∈ s, f i x) x = ∑ i ∈ s, H (f i) x := by
  classical
  induction s using Finset.induction with
  --> ⊢ H (fun x => ∑ i ∈ ∅, f i x) x = ∑ i ∈ ∅, H (f i) x
  | empty => simpa using Ts.zero.Hs 0 x
  --> a : ι;  n : a ∉ s;  h : H (fun x => ∑ i ∈ s, f i x) x = ∑ i ∈ s, H (f i) x
  --> ⊢ H (fun x => ∑ i ∈ insert a s, f i x) x = ∑ i ∈ insert a s, H (f i) x
  | insert a s n h => simpa [n, h] using (p a).Hl (Ts.sum (s := s) p) 1 1 x
lemma anti (c : ℝ) (p : Ts f) (q : PT g) : ∃ F, PT F ∧ ns (fun x => H F x+c*F x-g x) ≤ ns (fun x => H f x+c*f x-g x) := by
  obtain ⟨S,hS⟩ : ∃ S : Finset Pm, ∀ s, s ∈ S ↔ ∀ x, g (x ∘ s) = sg s*g x := (Set.toFinite {s : Pm | ∀ x, g (x ∘ s) = sg s*g x}).exists_finset
  have n : (0:ℝ) < S.card := by exact_mod_cast Finset.card_pos.2 ⟨1, (hS 1).2 (by simp [sg])⟩
  have t0 := fun s => (p.pm s).cm (sg s)
  --> t0 : ∀ (s : Pm), Ts fun x => sg s * f (x ∘ ⇑s)
  have t1 := Ts.sum (s := S) t0
  --> t1 : Ts fun x => ∑ i ∈ S, sg i * f (x ∘ ⇑i)
  have t := t1.cm (S.card:ℝ)⁻¹
  --> t : Ts fun x => (↑S.card)⁻¹ * ∑ i ∈ S, sg i * f (x ∘ ⇑i)
  refine ⟨_, ⟨t, fun i j a b x => ?_⟩, ?_⟩
  --> i j : Fin 11;  a : i ≠ j;  b : ↑i < 6 ↔ ↑j < 6;  x : Fin 11 → Space
  --> ⊢ (↑S.card)⁻¹ * ∑ i_1 ∈ S, sg i_1 * f ((x ∘ ⇑(Equiv.swap i j)) ∘ ⇑i_1) = -((↑S.card)⁻¹ * ∑ i ∈ S, sg i * f (x ∘ ⇑i))
  · have e : sg (Equiv.swap i j) = -1 := by simp [sg, a]
    have m (s) (h : s ∈ S) : Equiv.swap i j*s ∈ S := (hS _).2 fun x => by
      --> s : Pm;  h : s ∈ S  ⊢ g (x ∘ ⇑(Equiv.swap i j * s)) = sg (Equiv.swap i j * s) * g x
      rw [Equiv.Perm.coe_mul, ← Function.comp_assoc, (hS s).1 h, q.p i j a b, sgm, e]; /-> ⊢ sg s * -g x = -1 * sg s * g x -/ ring
    bt; rw [← mul_neg, ← Finset.sum_neg_distrib]; congr 1
    --> ⊢ ∑ i_1 ∈ S, sg i_1 * f ((x ∘ ⇑(Equiv.swap i j)) ∘ ⇑i_1) = ∑ x_1 ∈ S, -(sg x_1 * f (x ∘ ⇑x_1))
    exact Finset.sum_nbij' (Equiv.swap i j*·) (Equiv.swap i j*·) m m (by simp) (by simp) fun s _ => by simp [sgm, e, Function.comp_assoc]
  --> ⊢ (ns fun x => H (fun x => (↑S.card)⁻¹ * ∑ i ∈ S, sg i * f (x ∘ ⇑i)) x + c * ((↑S.card)⁻¹ * ∑ i ∈ S, sg i * f (x ∘ ⇑i)) - g x) ≤ ns fun x => H f x + c * f x - g x
  · have l := (p.h.add (p.l2.mul c)).sub q.t.l2
    --> l : L2 fun x => H f x + c * f x - g x
    refine (((t.h.add (t.l2.mul c)).sub q.t.l2).sq.le ((Has.sum' S fun s _ => l.sq.mp (mpp s)).mul (S.card:ℝ)⁻¹) fun x => ?_).trans (by simp [n.ne'])
    --> x : X  ⊢ (… - g x) ^ 2 ≤ (↑S.card)⁻¹ * ∑ i ∈ S, (H f (x ∘ ⇑i) + c * f (x ∘ ⇑i) - g (x ∘ ⇑i)) ^ 2
    have := sum_div_card_sq_le_sum_sq_div_card (s := S) (f := fun s => sg s*(H f (x ∘ s)+c*f (x ∘ s)-g (x ∘ s)))
    --> this : ((∑ i ∈ S, sg i * (H f (x ∘ ⇑i) + c * f (x ∘ ⇑i) - g (x ∘ ⇑i))) / ↑S.card) ^ 2 ≤ (∑ i ∈ S, (sg i * (H f (x ∘ ⇑i) + c * f (x ∘ ⇑i) - g (x ∘ ⇑i))) ^ 2) / ↑S.card
    simp only [mul_pow, sg2, one_mul, div_eq_inv_mul] at this
    --> this : (↑S.card)⁻¹ ^ 2 * … ^ 2 ≤ (↑S.card)⁻¹ * ∑ x_1 ∈ S, (H f (x ∘ ⇑x_1) + c * f (x ∘ ⇑x_1) - g (x ∘ ⇑x_1)) ^ 2
    refine le_trans (le_of_eq ?_) this
    --> ⊢ … = (↑S.card)⁻¹ ^ 2 * (∑ i ∈ S, sg i * …) ^ 2
    have e : ∑ s ∈ S, sg s*g (x ∘ s) = ∑ s ∈ S, g x := Finset.sum_congr rfl fun s h => by rw [(hS s).1 h, ← mul_assoc, ← sq, sg2, one_mul]
    rw [t1.Hs, Hsum S t0]
    --> ⊢ ((↑S.card)⁻¹ * ∑ i ∈ S, H (fun x => sg i * f (x ∘ ⇑i)) x + … - g x) ^ 2 = …
    simp only [(p.pm _).Hs, p.Hp, mul_sub, mul_add, Finset.sum_sub_distrib, Finset.sum_add_distrib, e, mul_left_comm (sg _) c, ← Finset.mul_sum, Finset.sum_const, nsmul_eq_mul]
    --> ⊢ ((↑S.card)⁻¹ * ∑ x_1 ∈ S, sg x_1 * H f (x ∘ ⇑x_1) + … - g x) ^ 2 = (↑S.card)⁻¹ ^ 2 * (∑ x_1 ∈ S, sg x_1 * H f (x ∘ ⇑x_1) + c * ∑ i ∈ S, sg i * f (x ∘ ⇑i) - ↑S.card * g x) ^ 2
    field_simp
lemma reg : ∃ C : ℝ, ∀ ψ, PT ψ → ∀ e > 0, Q ψ ψ ≤ e → ∃ f, PT f ∧ ns (fun x => f x-ψ x) ≤ 2*e ∧ ns (H f) ≤ C*e := by
  obtain ⟨c,c1,h⟩ := dens2
  --> c : ℝ;  c1 : 1 ≤ c
  --> h : ∀ (g : X → ℝ), L2 g → ∀ e > 0, ∃ f, Ts f ∧ (ns fun x => H f x + c * f x - g x) ≤ e
  refine ⟨2+4*c^2, fun ψ p e e0 q => ?_⟩
  --> ψ : X → ℝ;  p : PT ψ;  e : ℝ;  e0 : e > 0;  q : Q ψ ψ ≤ e
  --> ⊢ ∃ f, PT f ∧ (ns fun x => f x - ψ x) ≤ 2 * e ∧ ns (H f) ≤ (2 + 4 * c ^ 2) * e
  obtain ⟨f0,t,a⟩ := h _ (p.cm c).t.l2 e e0
  --> f0 : X → ℝ;  t : Ts f0;  a : (ns fun x => H f0 x + c * f0 x - c * ψ x) ≤ e
  obtain ⟨f,t,b⟩ := anti c t (p.cm c)
  --> f : X → ℝ;  t : PT f
  --> b : (ns fun x => H f x + c * f x - c * ψ x) ≤ ns fun x => H f0 x + c * f0 x - c * ψ x
  have r := (t.t.h.add (t.t.l2.mul c)).sub (p.t.l2.mul c)
  --> r : L2 fun x => H f x + c * f x - c * ψ x
  have d := t.t.l2.sub p.t.l2
  --> d : L2 fun x => f x - ψ x
  have k := ((((t.t.hq t.t).sub (t.t.hq p.t)).mul 2).add d.sq).le r.sq fun x => by
    --> x : X  ⊢ 2 * (H f x * f x - H f x * ψ x) + (f x - ψ x) ^ 2 ≤ (H f x + c * f x - c * ψ x) ^ 2
    linarith [sq_nonneg (H f x+(c-1)*(f x-ψ x)), mul_le_mul_of_nonneg_right c1 (sq_nonneg (f x-ψ x))]
  --> k : (2 * (Q f f - Q f ψ) + ns fun x => f x - ψ x) ≤ ns fun x => H f x + c * f x - c * ψ x
  have k2 : ns (fun x => f x-ψ x) ≤ 2*e := by linarith [t.am p 2]
  have := t.t.h.sq.le ((r.sq.add (d.sq.mul (c^2))).mul 2) fun x => by linarith [sq_nonneg (H f x+2*c*(f x-ψ x))]
  --> this : ns (H f) ≤ 2 * ((ns fun x => H f x + c * f x - c * ψ x) + c ^ 2 * ns fun x => f x - ψ x)
  exact ⟨f,t,k2,by linarith [mul_le_mul_of_nonneg_left k2 (sq_nonneg c)]⟩
end
section
section
variable {E : Type} [NormedAddCommGroup E] [NormedSpace ℝ E] [FiniteDimensional ℝ E] [MeasureSpace E] [BorelSpace E] [(volume : Measure E).IsAddHaarMeasure]
lemma odd1 {f g l : E → ℝ} {v : E} {a : ℝ} (p : L2 f) (q : L2 g) (r : L2 fun x => g x+a*l x*f x) (c : Continuous l)
    (d : ∀ x, LD v x f (g x)) (dl : ∀ x, LD v x l 2) (z : ∀ x, l x = 0 → f x = 0) :
    4*a*ns f ≤ ns fun x => g x+a*l x*f x := by
  have ml := c.measurable
  --> ml : Measurable l
  have bd (e : ℝ) (h : 0 < e) (x) : ‖|l x|/(|l x|+e)‖ ≤ 1 := by
    rw [Real.norm_of_nonneg (by positivity), div_le_one (by positivity)]; /-> ⊢ |l x| ≤ |l x| + e -/ linarith
  have it (e : ℝ) (h : 0 < e) : Integrable fun x => |l x|/(|l x|+e)*f x^2 :=
    p.sq.1.bdd_mul (Measurable.aestronglyMeasurable (by fun_prop)) (.of_forall (bd e h))
  have k (e : ℝ) (h : 0 < e) : 4*a*(∫ x, |l x|/(|l x|+e)*f x^2) ≤ ns fun x => g x+a*l x*f x := by
    let b (t : ℝ) := if 0 < t then (t+e)⁻¹ else (t-e)⁻¹
    have ab (t) : |b t| ≤ e⁻¹ := by
      simp only [b]; /-> ⊢ |if 0 < t then (t + e)⁻¹ else (t - e)⁻¹| ≤ e⁻¹ -/ split_ifs <;> rw [abs_inv] <;> apply inv_anti₀ h <;> grind
    have lb (t) : |t|/(|t|+e) = t*b t := by
      simp only [b]; split_ifs with u
      --> u : 0 < t  ⊢ |t| / (|t| + e) = t * (t + e)⁻¹
      · rw [abs_of_pos u]; /-> ⊢ t / (t + e) = t * (t + e)⁻¹ -/ rfl
      --> u : ¬0 < t  ⊢ |t| / (|t| + e) = t * (t - e)⁻¹
      · rw [abs_of_nonpos (not_lt.1 u), show -t+e = -(t-e) by ring, neg_div_neg_eq]; /-> ⊢ t / (t - e) = t * (t - e)⁻¹ -/ rfl
    have B : B0 fun x => b (l x) := ⟨Measurable.ite (measurableSet_lt measurable_const ml) (by fun_prop) (by fun_prop), _, fun x => ab _⟩
    obtain ⟨_,_,B⟩ := B.l2
    --> left✝ : w✝ ≥ 0
    --> B : ∀ (g : E → ℝ), L2 g → (L2 fun x => b (l x) * g x) ∧ (ns fun x => b (l x) * g x) ≤ w✝ * ns g
    have L := (B f p).1
    --> L : L2 fun x => b (l x) * f x
    have D (x) : LD v x (fun x => b (l x)*f x*f x) (2*(b (l x)*f x*g x-(b (l x)*f x)^2)) := by
      by_cases u : l x = 0
      --> u : l x = 0
      · have s := (d x).sq
        --> s : LD v x (fun x => f x ^ 2) (2 * f x * g x)
        simp only [LD, hasDerivAt_iff_isLittleO] at s ⊢
        --> s : (fun x' => f (x + x' • v) ^ 2 - f (x + 0 • v) ^ 2 - (x' - 0) • (2 * f x * g x)) =o[𝓝 0] fun x' => x' - 0
        --> ⊢ (fun x' => b (l (x + x' • v)) * f (x + x' • v) * f (x + x' • v) - b (l (x + 0 • v)) * f (x + 0 • v) * f (x + 0 • v) - (x' - 0) • …) =o[𝓝 0] fun x' => x' - 0
        simp [z x u] at s ⊢
        --> s : (fun x' => f (x + x' • v) ^ 2) =o[𝓝 0] fun x' => x'
        --> ⊢ (fun x' => b (l (x + x' • v)) * f (x + x' • v) * f (x + x' • v)) =o[𝓝 0] fun x' => x'
        refine (Asymptotics.IsBigO.of_bound e⁻¹ (.of_forall fun t => ?_)).trans_isLittleO s
        --> t : ℝ  ⊢ ‖b (l (x + t • v)) * f (x + t • v) * f (x + t • v)‖ ≤ e⁻¹ * ‖f (x + t • v) ^ 2‖
        rw [mul_assoc, ← sq, norm_mul]; gcongr; /-> ⊢ ‖b (l (x + t • v))‖ ≤ e⁻¹ -/ exact ab _
      --> u : ¬l x = 0
      have : HasDerivAt b (-b (l x)^2) (l x) := by
        rcases lt_or_gt_of_ne u with u|u
        --> u : l x < 0
        · refine (((hasDerivAt_inv (by linarith)).comp_sub_const (l x) e).congr_deriv (by simp [b, u.not_gt])).congr_of_eventuallyEq ?_
          --> ⊢ b =ᶠ[𝓝 (l x)] fun x => (x - e)⁻¹
          filter_upwards [gt_mem_nhds u] with t u; /-> t : ℝ;  u : t < 0  ⊢ b t = (t - e)⁻¹ -/ simp [b, u.not_gt]
        --> u : 0 < l x
        · refine (((hasDerivAt_inv (by linarith)).comp_add_const (l x) e).congr_deriv (by simp [b, u])).congr_of_eventuallyEq ?_
          --> ⊢ b =ᶠ[𝓝 (l x)] fun x => (x + e)⁻¹
          filter_upwards [lt_mem_nhds u] with t u; /-> t : ℝ;  u : 0 < t  ⊢ b t = (t + e)⁻¹ -/ simp [b, u]
      exact ((((dl x).comp this).mul (d x)).mul (d x)).cg
    have N := lineI (L.has p).1 (((L.has q).sub L.sq).mul 2).1 (.of_forall fun x t => D _)
    --> N : Has (fun x => 2 * (b (l x) * f x * g x - (b (l x) * f x) ^ 2)) 0
    have := ((Has.mul ⟨it e h,rfl⟩ (4*a)).add (N.mul 2)).le r.sq fun x => by
      --> x : E
      --> ⊢ 4 * a * (|l x| / (|l x| + e) * f x ^ 2) + 2 * (2 * (b (l x) * f x * g x - (b (l x) * f x) ^ 2)) ≤ (g x + a * l x * f x) ^ 2
      rw [lb]; /-> ⊢ 4 * a * (l x * b (l x) * f x ^ 2) + … ≤ (g x + a * l x * f x) ^ 2 -/ linarith [sq_nonneg (g x+a*l x*f x-2*b (l x)*f x)]
    --> this : (4 * a * ∫ (x : E), |l x| / (|l x| + e) * f x ^ 2) + 2 * 0 ≤ ns fun x => g x + a * l x * f x
    linarith
  rw [← p.sq.2]
  --> ⊢ 4 * a * ∫ (x : E), (fun x => f x ^ 2) x ≤ ns fun x => g x + a * l x * f x
  refine le_of_tendsto' (x := atTop) (Tendsto.const_mul _ ?_) fun n : ℕ => k (1/(n+1)) (by positivity)
  --> ⊢ Tendsto (fun n => ∫ (x : E), |l x| / (|l x| + 1 / (↑n + 1)) * f x ^ 2) atTop (𝓝 (∫ (x : E), (fun x => f x ^ 2) x))
  refine tendsto_integral_of_dominated_convergence _ (fun n => (it _ (by positivity)).1) p.sq.1.norm (fun n => .of_forall fun x => ?_) (.of_forall fun x => ?_)
  --> n : ℕ;  x : E  ⊢ ‖|l x| / (|l x| + 1 / (↑n + 1)) * f x ^ 2‖ ≤ ‖f x ^ 2‖
  · rw [norm_mul]; /-> ⊢ ‖|l x| / (|l x| + 1 / (↑n + 1))‖ * ‖f x ^ 2‖ ≤ ‖f x ^ 2‖ -/ exact mul_le_of_le_one_left (norm_nonneg _) (bd _ (by positivity) x)
  --> x : E  ⊢ Tendsto (fun n => |l x| / (|l x| + 1 / (↑n + 1)) * f x ^ 2) atTop (𝓝 (f x ^ 2))
  by_cases u : l x = 0
  --> u : l x = 0
  · simp [z x u]
  --> u : ¬l x = 0
  simpa [u] using ((tendsto_const_nhds (x := |l x|)).div (tendsto_one_div_add_atTop_nhds_zero_nat.const_add |l x|) (by simpa using u)).mul_const (f x^2)
def SS (f : E → ℝ) (T : E → E) := ns fun x => f x-f (T x)
lemma L2.ss {f : E → ℝ} {T : E → E} (p : L2 f) (t : MeasurePreserving T) : Has (fun x => (f x-f (T x))^2) (SS f T) := (p.sub (p.mp t)).sq
lemma odd2 {f g l : E → ℝ} {v : E} {a : ℝ} {T} (t : Iv T) (p : L2 f) (q : L2 g) (r : L2 fun x => g x+a*l x*f x) (c : Continuous l)
    (d : ∀ x, LD v x f (g x)) (dl : ∀ x, LD v x l 2) (hT : ∀ x, T x = x-l x•v) (tv : T v = -v) (tl : ∀ x, l (T x) = -l x) :
    a*SS f T ≤ ns fun x => g x+a*l x*f x := by
  have R : L2 fun x => g x+g (T x)+a*l x*(f x-f (T x)) := cgr (P := L2) (r.add (r.mp t.mp)) fun x => by rw [tl]; /-> x : E  ⊢ g x + a * l x * f x + (g (T x) + a * -l x * f (T x)) = g x + g (T x) + a * l x * (f x - f (T x)) -/ ring
  have k := odd1 (v := v) (p.sub (p.mp t.mp)) (q.add (q.mp t.mp)) R c (fun x => by
    --> x : E  ⊢ LD v x (fun x => f x - f (T x)) (g x + g (T x))
    have : LD (-v) (T x) f (-g (T x)) := by
      have := HasLineDerivAt.smul (𝕜 := ℝ) (d (T x)) (-1)
      --> this : HasLineDerivAt ℝ f (-1 • g (T x)) (T x) (-1 • v)
      simp only [neg_one_smul] at this; /-> this : HasLineDerivAt ℝ f (-g (T x)) (T x) (-v) -/ exact this
    exact ((d x).sub (LD.lift T this fun s => by rw [t.l.1, t.l.2, tv])).cg) dl (fun x h => by simp [hT, h])
  --> k : (4 * a * ns fun x => f x - f (T x)) ≤ ns fun x => g x + g (T x) + a * l x * (f x - f (T x))
  have := R.sq.le ((r.sq.add (r.sq.mp t.mp)).mul 2) fun x => by
    --> x : E
    --> ⊢ (g x + g (T x) + a * l x * (f x - f (T x))) ^ 2 ≤ 2 * ((g x + a * l x * f x) ^ 2 + (g (T x) + a * l (T x) * f (T x)) ^ 2)
    rw [tl]; /-> ⊢ … ≤ 2 * ((g x + a * l x * f x) ^ 2 + (g (T x) + a * -l x * f (T x)) ^ 2) -/ linarith [sq_nonneg (g x-g (T x)+a*l x*(f x+f (T x)))]
  --> this : (ns fun x => g x + g (T x) + a * l x * (f x - f (T x))) ≤ 2 * ((ns fun x => g x + a * l x * f x) + ns fun x => g x + a * l x * f x)
  unfold SS; /-> ⊢ (a * ns fun x => f x - f (T x)) ≤ ns fun x => g x + a * l x * f x -/ linarith
lemma es {f : E → ℝ} {A B : E → E} (p : L2 f) (a : Iv A) (b : MeasurePreserving B) (c : ∀ x, B (A x) = A (B x)) :
    SS f (B ∘ A) ≤ SS f A+SS f B := by
  have s := p.ss (b.comp a.mp)
  --> s : Has (fun x => (f x - f ((B ∘ A) x)) ^ 2) (SS f (B ∘ A))
  have := (s.add (s.mp a.mp)).le (((p.ss a.mp).add ((p.ss a.mp).mp b)).add ((p.ss b).add ((p.ss b).mp a.mp))) fun x => by
    --> x : E
    --> ⊢ (f x - f ((B ∘ A) x)) ^ 2 + (f (A x) - f ((B ∘ A) (A x))) ^ 2 ≤ (f x - f (A x)) ^ 2 + (f (B x) - f (A (B x))) ^ 2 + ((f x - f (B x)) ^ 2 + (f (A x) - f (B (A x))) ^ 2)
    simp only [Function.comp, a.i, c]; /-> ⊢ (f x - f (A (B x))) ^ 2 + (f (A x) - f (B x)) ^ 2 ≤ … + ((f x - f (B x)) ^ 2 + (f (A x) - f (A (B x))) ^ 2) -/ linarith [sq_nonneg (f x-f (A x)-f (B x)+f (A (B x)))]
  --> this : SS f (B ∘ A) + SS f (B ∘ A) ≤ SS f A + SS f A + (SS f B + SS f B)
  linarith
end
abbrev Y := X × Space
instance : (volume : Measure Y).IsAddHaarMeasure := Measure.prod.instIsAddHaarMeasure _ _
def Tk (i : Fin 11) (k : Fin 3) (z : Y) : Y := z-(z.1 i k-z.2 k)•(ee i k, -uu k)
def Ti (i : Fin 11) (z : Y) : Y := (Function.update z.1 i z.2, z.1 i)
lemma Tk1 (i k z j l) : (Tk i k z).1 j l = if j = i ∧ l = k then z.2 l else z.1 j l := by
  by_cases a : j = i <;> by_cases b : l = k <;> simp [Tk, ee_ap, kr, a, b]
lemma Tk2 (i k z l) : (Tk i k z).2 l = if l = k then z.1 i l else z.2 l := by
  by_cases b : l = k <;> simp [Tk, kr, b]
lemma ivk (i k) : Iv (Tk i k) := by
  refine ⟨⟨?_,?_⟩,?_⟩ <;> intros <;> ext <;> simp [Tk1, Tk2] <;> grind
lemma Tkc (i k l z) : Tk i k (Tk i l z) = Tk i l (Tk i k z) := by ext <;> simp [Tk1, Tk2] <;> grind
lemma Tie (i) : Ti i = (Tk i 0 ∘ Tk i 1) ∘ Tk i 2 := by
  funext z; ext j l
  --> z : Y;  j : Fin 11;  l : Fin 3
  --> ⊢ ((Ti i z).1 j).ofLp l = ((((Tk i 0 ∘ Tk i 1) ∘ Tk i 2) z).1 j).ofLp l
  · by_cases a : j = i <;> fin_cases l <;> simp [Tk1, Tk2, Ti, a]
  --> z : Y;  j : Fin 3  ⊢ (Ti i z).2.ofLp j = (((Tk i 0 ∘ Tk i 1) ∘ Tk i 2) z).2.ofLp j
  · fin_cases j <;> simp [Tk1, Tk2, Ti]
lemma mpi (i) : MeasurePreserving (Ti i) := Tie i ▸ ((ivk i 0).mp.comp (ivk i 1).mp).comp (ivk i 2).mp
lemma L2.tp {f : X → ℝ} {g : Space → ℝ} (p : L2 f) (q : L2 g) : L2 (fun z : Y => f z.1*g z.2) ∧ ns (fun z : Y => f z.1*g z.2) = ns f*ns g := by
  have h : Has (fun z : Y => f z.1^2*g z.2^2) (ns f*ns g) :=
    ⟨p.sq.1.mul_prod q.sq.1, by rw [← p.sq.2, ← q.sq.2]; /-> ⊢ ∫ (x : Y), (fun z => f z.1 ^ 2 * g z.2 ^ 2) x = (∫ (x : X), (fun x => f x ^ 2) x) * ∫ (x : Space), (fun x => g x ^ 2) x -/ exact integral_prod_mul (fun x => f x^2) (fun x => g x^2)⟩
  have l := (L2.dom (f := fun z : Y => f z.1*g z.2) h (p.1.comp_fst.mul q.1.comp_snd) fun z => (mul_pow _ _ _).le).1
  --> l : L2 fun z => f z.1 * g z.2
  exact ⟨l, l.sq.eq h⟩
def oc (f : X → ℝ) (g : Space → ℝ) (i) := ip (fun z : Y => f z.1*g z.2) fun z => f (Ti i z).1*g (Ti i z).2
lemma bessel {f : X → ℝ} {g : Space → ℝ} (p : L2 f) (q : L2 g) (h : Pauli 6 f) : ∑ i, oc f g i ≤ 2*(ns f*ns g) := by
  obtain ⟨l,n⟩ := p.tp q
  --> l : L2 fun z => f z.1 * g z.2;  n : (ns fun z => f z.1 * g z.2) = ns f * ns g
  rw [← n]
  --> ⊢ ∑ i, oc f g i ≤ 2 * ns fun z => f z.1 * g z.2
  set F := fun z : Y => f z.1*g z.2
  --> ⊢ ∑ i, oc f g i ≤ 2 * ns F
  have o (i) : Has (fun z => F z*F (Ti i z)) (oc f g i) := l.has (l.mp (mpi i))
  have k (S : Finset (Fin 11)) (s : ∀ i ∈ S, ∀ j ∈ S, (i.val < 6 ↔ j.val < 6)) : ∑ i ∈ S, oc f g i ≤ ns F := by
    have a (i) (hi : i ∈ S) (j) (hj : j ∈ S) : Has (fun z => F (Ti i z)*F (Ti j z)) ((if i = j then ns F+oc f g j else 0)-oc f g j) := by
      by_cases e : i = j
      --> e : i = j
      · subst e; /-> hj : i ∈ S  ⊢ Has (fun z => F (Ti i z) * F (Ti i z)) ((if i = i then ns F + oc f g i else 0) - oc f g i) -/ simpa using (l.has l).mp (mpi i)
      --> e : ¬i = j
      refine (((o j).mp (mpi i)).mul (-1)).cg (fun z => ?_) (by simp [e])
      --> z : Y  ⊢ -1 * (F (Ti i z) * F (Ti j (Ti i z))) = F (Ti i z) * F (Ti j z)
      have : Ti j (Ti i z) = ((Ti j z).1 ∘ Equiv.swap i j, (Ti j z).2) := by
        refine Prod.ext (funext fun k => ?_) ?_ <;> simp only [Ti, Function.comp, Function.update_apply, Equiv.swap_apply_def] <;> grind
      simp only [this, F, h i j e (s i hi j hj)]; /-> ⊢ -1 * (f (Ti i z).1 * g (Ti i z).2 * (-f (Ti j z).1 * g (Ti j z).2)) = f (Ti i z).1 * g (Ti i z).2 * (f (Ti j z).1 * g (Ti j z).2) -/ ring
    have := ((Has.sum' S fun i _ => o i).mul 2).le (l.sq.add (Has.sum' S fun i hi => Has.sum' S (a i hi))) fun z => by
      --> z : Y  ⊢ 2 * ∑ i ∈ S, F z * F (Ti i z) ≤ F z ^ 2 + ∑ i ∈ S, ∑ i_1 ∈ S, F (Ti i z) * F (Ti i_1 z)
      simp only [← Finset.mul_sum, ← Finset.sum_mul]; /-> ⊢ 2 * (F z * ∑ i ∈ S, F (Ti i z)) ≤ F z ^ 2 + (∑ i ∈ S, F (Ti i z)) * ∑ i ∈ S, F (Ti i z) -/ linarith [sq_nonneg (F z-∑ i ∈ S, F (Ti i z))]
    --> this : 2 * ∑ i ∈ S, oc f g i ≤ ns F + ∑ i ∈ S, ∑ i_1 ∈ S, ((if i = i_1 then ns F + oc f g i_1 else 0) - oc f g i_1)
    simp [Finset.sum_add_distrib] at this
    --> this : 2 * ∑ i ∈ S, oc f g i ≤ ns F + (↑S.card * ns F + ∑ i ∈ S, oc f g i - ↑S.card * ∑ i ∈ S, oc f g i)
    exact le_of_mul_le_mul_left (a := (S.card+1:ℝ)) (by linarith) (by positivity)
  rw [← Finset.sum_filter_add_sum_filter_not _ (fun i : Fin 11 => i.val < 6), two_mul]
  --> ⊢ ∑ x with ↑x < 6, oc f g x + ∑ x with ¬↑x < 6, oc f g x ≤ ns F + ns F
  exact add_le_add (k _ (by decide)) (k _ (by decide))
def ga (a : ℝ) (y : Space) := Real.exp (-a/2*‖y‖^2)
lemma gah {a : ℝ} (h : 0 < a) (c : Space) : Has (fun y => ga a (y-c)^2) (√(Real.pi/a)^3) := by
  have : ∫ y, ga a (y-c)^2 = √(Real.pi/a)^3 := by
    rw [integral_sub_right_eq_self (fun y => ga a y^2)]
    --> ⊢ ∫ (x : Space), ga a x ^ 2 ∂volume = √(Real.pi / a) ^ 3
    have (y : _) : ga a y^2 = Real.exp (-a*‖y‖^2) := by rw [ga, sq, ← Real.exp_add]; congr 1; /-> ⊢ -a / 2 * ‖y‖ ^ 2 + -a / 2 * ‖y‖ ^ 2 = -a * ‖y‖ ^ 2 -/ ring
    simp only [this, GaussianFourier.integral_rexp_neg_mul_sq_norm h]
    --> ⊢ (Real.pi / a) ^ (↑(Module.finrank ℝ Space) / 2) = √(Real.pi / a) ^ 3
    rw [Real.rpow_div_two_eq_sqrt _ (by positivity)]; /-> ⊢ √(Real.pi / a) ^ ↑(Module.finrank ℝ Space) = √(Real.pi / a) ^ 3 -/ simp
  exact ⟨.of_integral_ne_zero (by rw [this]; positivity), this⟩
lemma gal {a : ℝ} (h : 0 < a) (c : Space) : L2 fun y => ga a (y-c) :=
  (L2.dom (gah h c) (by unfold ga; fun_prop) fun _ => le_rfl).1
lemma poin {a : ℝ} (h : 0 < a) (c : Space) (i) {f : X → ℝ} {g : Fin 3 → X → ℝ} (p : L2 f) (q : ∀ k, L2 (g k))
    (r : ∀ k, L2 fun x => g k x+a*(x i-c) k*f x) (d : ∀ k x, LD (ee i k) x f (g k x)) :
    -2*a*oc f (fun y => ga a (y-c)) i ≤ (∑ k, ns (fun x => g k x+a*(x i-c) k*f x)-2*a*ns f)*√(Real.pi/a)^3 := by
  have G := gal h c
  --> G : L2 fun y => ga a (y - c)
  have n := G.sq.eq (gah h c)
  --> n : (ns fun y => ga a (y - c)) = √(Real.pi / a) ^ 3
  obtain ⟨l,e⟩ := p.tp G
  --> l : L2 fun z => f z.1 * ga a (z.2 - c)
  --> e : (ns fun z => f z.1 * ga a (z.2 - c)) = ns f * ns fun y => ga a (y - c)
  have k (k) : a*SS (fun z : Y => f z.1*ga a (z.2-c)) (Tk i k) ≤ ns (fun x => g k x+a*(x i-c) k*f x)*√(Real.pi/a)^3 := by
    have G2 : L2 fun y : Space => a*(y-c) k*ga a (y-c) := (L2.dom ((gah (half_pos h) c).mul (2*a)) (by unfold ga; fun_prop) fun y => by
      --> y : Space  ⊢ (a * (y - c).ofLp k * ga a (y - c)) ^ 2 ≤ 2 * a * ga (a / 2) (y - c) ^ 2
      generalize y-c = y
      --> ⊢ (a * y.ofLp k * ga a y) ^ 2 ≤ 2 * a * ga (a / 2) y ^ 2
      have b : y k^2 ≤ ‖y‖^2 := by rw [← sq_abs]; gcongr; /-> ⊢ |y.ofLp k| ≤ ‖y‖ -/ exact PiLp.norm_apply_le y k
      have e : ga (a/2) y^2 = Real.exp (a/2*‖y‖^2)*ga a y^2 := by simp only [ga, sq, ← Real.exp_add]; congr 1; /-> ⊢ -(a / 2) / 2 * (‖y‖ * ‖y‖) + -(a / 2) / 2 * (‖y‖ * ‖y‖) = a / 2 * (‖y‖ * ‖y‖) + (-a / 2 * (‖y‖ * ‖y‖) + -a / 2 * (‖y‖ * ‖y‖)) -/ ring
      have u : a/2*y k^2 ≤ Real.exp (a/2*‖y‖^2) := by nlinarith [Real.add_one_le_exp (a/2*‖y‖^2)]
      rw [e]; linear_combination 2*a*ga a y^2*u).1
    obtain ⟨R,e⟩ := (r k).tp G
    --> R : L2 fun z => (g k z.1 + a * (z.1 i - c).ofLp k * f z.1) * ga a (z.2 - c)
    --> e : (ns fun z => (g k z.1 + a * (z.1 i - c).ofLp k * f z.1) * ga a (z.2 - c)) = (ns fun x => g k x + a * (x i - c).ofLp k * f x) * ns fun y => ga a (y - c)
    have E : (fun z : Y => (g k z.1+a*(z.1 i-c) k*f z.1)*ga a (z.2-c)) = fun z => g k z.1*ga a (z.2-c)+f z.1*(a*(z.2-c) k*ga a (z.2-c))+a*(z.1 i k-z.2 k)*(f z.1*ga a (z.2-c)) := by
      ext z; simp; /-> z : Y  ⊢ (g k z.1 + a * ((z.1 i).ofLp k - c.ofLp k) * f z.1) * ga a (z.2 - c) = g k z.1 * ga a (z.2 - c) + f z.1 * (a * (z.2.ofLp k - c.ofLp k) * ga a (z.2 - c)) + … -/ ring
    rw [← n, ← e]; rw [E] at R ⊢
    --> R : L2 fun z => g k z.1 * ga a (z.2 - c) + f z.1 * (a * (z.2 - c).ofLp k * ga a (z.2 - c)) + a * ((z.1 i).ofLp k - z.2.ofLp k) * (f z.1 * ga a (z.2 - c))
    --> ⊢ … ≤ ns fun z => g k z.1 * ga a (z.2 - c) + f z.1 * (a * (z.2 - c).ofLp k * ga a (z.2 - c)) + a * ((z.1 i).ofLp k - z.2.ofLp k) * (f z.1 * ga a (z.2 - c))
    refine odd2 (v := (ee i k, -uu k)) (ivk i k) l (((q k).tp G).1.add (p.tp G2).1) R (by fun_prop) (fun z => ?_) (fun z => .aff (by intro t; simp [ee_ap, kr]; ring)) (fun _ => rfl) ?_ (by simp [Tk1, Tk2])
    --> z : X × Space
    --> ⊢ LD (ee i k, -uu k) z (fun z => f z.1 * ga a (z.2 - c)) (g k z.1 * ga a (z.2 - c) + …)
    · refine (LD.lift (v := (ee i k, -uu k)) Prod.fst (d k z.1) fun _ => rfl).mul (LD.lift (f := ga a) (w := -uu k) (fun z : Y => z.2-c) ?_ (by intro t; simp; /-> t : ℝ  ⊢ z.2 + -(t • uu k) - c = z.2 - c + -(t • uu k) -/ abel))
      --> ⊢ LD (-uu k) (z.2 - c) (ga a) (a * (z.2 - c).ofLp k * ga a (z.2 - c))
      exact (((ldsq _ _).cm (-a/2)).comp (Real.hasDerivAt_exp _)).cg (by fin_cases k <;> simp [kr, ga] <;> ring)
    --> ⊢ Tk i k (ee i k, -uu k) = -(ee i k, -uu k)
    · simp [Tk, ee_ap, kr, add_smul]
  have s1 := es l (ivk i 1) (ivk i 0).mp (Tkc _ _ _)
  --> s1 : SS (fun z => f z.1 * ga a (z.2 - c)) (Tk i 0 ∘ Tk i 1) ≤ SS (fun z => f z.1 * ga a (z.2 - c)) (Tk i 1) + SS (fun z => f z.1 * ga a (z.2 - c)) (Tk i 0)
  have s2 := es l (ivk i 2) ((ivk i 0).mp.comp (ivk i 1).mp) (by intro z; simp only [Function.comp]; /-> z : Y  ⊢ Tk i 0 (Tk i 1 (Tk i 2 z)) = Tk i 2 (Tk i 0 (Tk i 1 z)) -/ rw [Tkc i 1 2, Tkc i 0 2])
  --> s2 : SS (fun z => f z.1 * ga a (z.2 - c)) ((Tk i 0 ∘ Tk i 1) ∘ Tk i 2) ≤ SS (fun z => f z.1 * ga a (z.2 - c)) (Tk i 2) + SS (fun z => f z.1 * ga a (z.2 - c)) (Tk i 0 ∘ Tk i 1)
  rw [← Tie, (l.ss (mpi i)).eq ((l.sq.add (l.sq.mp (mpi i))).sub ((l.has (l.mp (mpi i))).mul 2)), e, n] at s2
  --> s2 : (ns f * √(Real.pi / a) ^ 3 + ns f * √(Real.pi / a) ^ 3 - 2 * ip (fun z => f z.1 * ga a (z.2 - c)) fun x => f (Ti i x).1 * ga a ((Ti i x).2 - c)) ≤ …
  rw [Fin.sum_univ_three, oc]
  --> ⊢ (-2 * a * ip (fun z => f z.1 * ga a (z.2 - c)) fun z => f (Ti i z).1 * ga a ((Ti i z).2 - c)) ≤ ((((ns fun x => g 0 x + a * (x i - c).ofLp 0 * f x) + ns fun x => g 1 x + a * (x i - c).ofLp 1 * f x) + ns fun x => g 2 x + a * (x i - c).ofLp 2 * f x) - 2 * a * ns f) * √(Real.pi / a) ^ 3
  linear_combination a*s1+a*s2+k 0+k 1+k 2
def bu (w : ℝ) (y : Space) := max (1-w*‖y‖^2) 0
lemma dmax (b : ℕ) (t : ℝ) : HasDerivAt (fun t => max t 0^(b+2)) ((b+2)*max t 0^(b+1)) t := …  -- left out, as it's proved elsewhere
def Pl (a w : ℝ) (b : ℕ) (y : Space) (f : ℝ) (p : Fin 3 → ℝ) :=
  ∑ k, (bu w y^(b+2)*p k+(a*bu w y-2*w*(b+2))*bu w y^(b+1)*y k*f)^2-2*a*(bu w y^(b+2)*f)^2
lemma pauli {a w κ : ℝ} (b : ℕ) (h : 0 < a) (w0 : 0 ≤ w) (k0 : 0 ≤ κ) (hk : (a/(a+2*w*(b+2)))^3 ≤ κ^2) (c : Space) {f : X → ℝ} (p : Ts f) (P : Pauli 6 f) :
    ∃ v, Has (fun x => ∑ i, Pl a w b (x i-c) (f x) fun k => pd i k f x) v ∧ -4*a*κ*ns f ≤ v := by
  have L {g f : X → ℝ} (p : Ts f) (c : Continuous g) : L2 fun x => g x*f x := (c.mul p.s.continuous).memLp_of_hasCompactSupport p.c.mul_left
  have cb : Continuous (bu w) := by unfold bu; /-> ⊢ Continuous fun y => max (1 - w * ‖y‖ ^ 2) 0 -/ fun_prop
  let F (i) (x : X) := bu w (x i-c)^(b+2)*f x
  let g (i k) (x : X) := -2*w*(b+2)*bu w (x i-c)^(b+1)*(x i-c) k*f x+bu w (x i-c)^(b+2)*pd i k f x
  have l1 (i) : L2 (F i) := L p (by fun_prop)
  have l2 (i k) : L2 (g i k) := (L p (by fun_prop)).add (L (p.d _) (by fun_prop))
  have l3 (i k) : L2 fun x => g i k x+a*(x i-c) k*F i x := (l2 i k).add (by simp only [F, ← mul_assoc]; /-> i : Fin 11;  k : Fin 3  ⊢ L2 fun x => a * (x i - c).ofLp k * bu w (x i - c) ^ (b + 2) * f x -/ exact L p (by fun_prop))
  refine ⟨_, (Has.sum fun i => (Has.sum fun k => (l3 i k).sq).sub ((l1 i).sq.mul (2*a))).cg (fun x => Finset.sum_congr rfl fun i _ => by simp only [Pl, Fin.sum_univ_three, F, g]; ring) rfl, ?_⟩
  --> ⊢ -4 * a * κ * ns f ≤ ∑ i, ((∑ i_1, ns fun x => g i i_1 x + a * (x i - c).ofLp i_1 * F i x) - 2 * a * ns (F i))
  have k := Finset.sum_le_sum (s := .univ) fun i _ => poin h c i (l1 i) (l2 i) (l3 i) fun k x =>
    ((LD.lift (v := ee i k) (x := x) (fun x : X => x i-c) (((LD.const 1).sub ((ldsq' k _).cm w)).comp (dmax b _)) (by intros; simp [ee_ap, kr]; abel)).mul p.ld).cg (by simp only [g, bu]; /-> i : Fin 11;  x✝ : i ∈ Finset.univ;  k : Fin 3;  x : X  ⊢ (↑b + 2) * max (1 - w * ‖x i - c‖ ^ 2) 0 ^ (b + 1) * (0 - w * (2 * (x i - c).ofLp k)) * f x + max (1 - w * ‖x i - c‖ ^ 2) 0 ^ (b + 2) * dd (ee i k) f x = -2 * w * (↑b + 2) * max (1 - w * ‖x i - c‖ ^ 2) 0 ^ (b + 1) * (x i - c).ofLp k * f x + max (1 - w * ‖x i - c‖ ^ 2) 0 ^ (b + 2) * pd i k f x -/ ring)
  --> k : ∑ i, -2 * a * oc (F i) (fun y => ga a (y - c)) i ≤ ∑ i, ((∑ k, ns fun x => g i k x + a * (x i - c).ofLp k * F i x) - 2 * a * ns (F i)) * √(Real.pi / a) ^ 3
  have o (i) : oc (F i) (fun y => ga a (y-c)) i = oc f (fun y => bu w (y-c)^(b+2)*ga a (y-c)) i := by
    unfold oc ip; congr 1; ext z; simp [F, Ti]; /-> z : Y  ⊢ bu w (z.1 i - c) ^ (b + 2) * f z.1 * ga a (z.2 - c) * (bu w (z.2 - c) ^ (b + 2) * f (Function.update z.1 i z.2) * ga a (z.1 i - c)) = f z.1 * (bu w (z.2 - c) ^ (b + 2) * ga a (z.2 - c)) * (f (Function.update z.1 i z.2) * (bu w (z.1 i - c) ^ (b + 2) * ga a (z.1 i - c))) -/ ring
  simp only [o, ← Finset.mul_sum, ← Finset.sum_mul] at k
  --> k : -2 * a * ∑ i, oc f (fun y => bu w (y - c) ^ (b + 2) * ga a (y - c)) i ≤ (∑ i, ((∑ x, ns fun x_1 => g i x x_1 + a * (x_1 i - c).ofLp x * F i x_1) - 2 * a * ns (F i))) * √(Real.pi / a) ^ 3
  obtain ⟨l,n⟩ := L2.dom (f := fun y => bu w (y-c)^(b+2)*ga a (y-c)) (gah (a := a+2*w*(b+2)) (by positivity) c) (Continuous.aestronglyMeasurable (by unfold ga; fun_prop)) fun y => by
    --> y : Space  ⊢ (bu w (y - c) ^ (b + 2) * ga a (y - c)) ^ 2 ≤ ga (a + 2 * w * (↑b + 2)) (y - c) ^ 2
    generalize y-c = y
    --> ⊢ (bu w y ^ (b + 2) * ga a y) ^ 2 ≤ ga (a + 2 * w * (↑b + 2)) y ^ 2
    have : ga (a+2*w*(b+2)) y = Real.exp (-(w*‖y‖^2))^(b+2)*ga a y := by
      simp only [ga, ← Real.exp_nat_mul, ← Real.exp_add]; congr 1; push_cast; /-> ⊢ -(a + 2 * w * (↑b + 2)) / 2 * ‖y‖ ^ 2 = (↑b + 2) * -(w * ‖y‖ ^ 2) + -a / 2 * ‖y‖ ^ 2 -/ ring
    rw [this]; unfold ga bu; gcongr
    --> ⊢ max (1 - w * ‖y‖ ^ 2) 0 ≤ Real.exp (-(w * ‖y‖ ^ 2))
    exact max_le (Real.one_sub_le_exp_neg _) (by positivity)
  --> l : L2 fun y => bu w (y - c) ^ (b + 2) * ga a (y - c)
  --> n : (ns fun y => bu w (y - c) ^ (b + 2) * ga a (y - c)) ≤ √(Real.pi / (a + 2 * w * (↑b + 2))) ^ 3
  have s : √(Real.pi/(a+2*w*(b+2)))^3 ≤ κ*√(Real.pi/a)^3 := by
    refine le_of_sq_le_sq ?_ (by positivity)
    --> ⊢ (√(Real.pi / (a + 2 * w * (↑b + 2))) ^ 3) ^ 2 ≤ (κ * √(Real.pi / a) ^ 3) ^ 2
    rw [mul_pow, pow_right_comm, pow_right_comm _ 3, Real.sq_sqrt (by positivity), Real.sq_sqrt (by positivity)]
    --> ⊢ (Real.pi / (a + 2 * w * (↑b + 2))) ^ 3 ≤ κ ^ 2 * (Real.pi / a) ^ 3
    grw [← hk]; apply le_of_eq; /-> ⊢ (Real.pi / (a + 2 * w * (↑b + 2))) ^ 3 = (a / (a + 2 * w * (↑b + 2))) ^ 3 * (Real.pi / a) ^ 3 -/ field_simp
  refine le_of_mul_le_mul_right (le_trans ?_ k) (by positivity)
  --> ⊢ -4 * a * κ * ns f * √(Real.pi / a) ^ 3 ≤ -2 * a * ∑ i, oc f (fun y => bu w (y - c) ^ (b + 2) * ga a (y - c)) i
  have := ns0 f
  --> this : 0 ≤ ns f
  linear_combination 2*a*bessel p.l2 l P+4*a*ns f*(n+s)
end
section
variable {f g F G ψ φ : X → ℝ}
def nn (y : Space) (k : Fin 3) := y k*ro y
def sn (y : Space) (w : Fin 3 → ℝ) := nn y 0*w 0+nn y 1*w 1+nn y 2*w 2
def nd (y : Space) (w : Fin 3 → ℝ) (l) := (w l-nn y l*sn y w)*ro y
lemma snu (y k) : sn y (uu k) = nn y k := by fin_cases k <;> simp [sn, kr]
lemma ro0 (y) : 0 ≤ ro y := by unfold ro; positivity
lemma rr {y : Space} (h : y ≠ 0) : ‖y‖*ro y = 1 := mul_inv_cancel₀ (by simpa)
lemma n1 {y : Space} (h : y ≠ 0) : nn y 0^2+nn y 1^2+nn y 2^2 = 1 := by
  unfold nn; /-> ⊢ (y.ofLp 0 * ro y) ^ 2 + (y.ofLp 1 * ro y) ^ 2 + (y.ofLp 2 * ro y) ^ 2 = 1 -/ linear_combination (‖y‖*ro y+1)*rr h-ro y^2*nsq y
lemma nb (y k) : |nn y k| ≤ 1 := by
  rw [nn, abs_mul, abs_of_nonneg (ro0 y)]; /-> ⊢ |y.ofLp k| * ro y ≤ 1 -/ exact mul_inv_le_one_of_le₀ (PiLp.norm_apply_le y k) (norm_nonneg _)
lemma ldr {y : Space} (h : y ≠ 0) (w : Space) : LD w y (fun y => ‖y‖) (sn y w) :=
  ((ldsq w y).comp (Real.hasDerivAt_sqrt (by simpa))).cg (by simp [sn, nn, ro]; ring) (by simp)
lemma ldo {y : Space} (h : y ≠ 0) (w : Space) : LD w y ro (-ro y^2*sn y w) :=
  ((ldr h w).comp (hasDerivAt_inv (by simpa))).cg (by simp [ro])
lemma ldn {y : Space} (h : y ≠ 0) (w : Space) (l) : LD w y (fun y => nn y l) (nd y w l) :=
  ((ldc w y l).mul (ldo h w)).cg (by unfold nd nn; /-> ⊢ w.ofLp l * ro y + y.ofLp l * (-ro y ^ 2 * sn y w.ofLp) = (w.ofLp l - y.ofLp l * ro y * sn y w.ofLp) * ro y -/ ring)
def gg (y : Space) (k) := -ro y^2*nn y k
lemma ldo' {y : Space} (h : y ≠ 0) (k) : LD (uu k) y ro (gg y k) := (ldo h _).cg (by rw [snu, gg])
@[fun_prop] lemma b0n {d : X → Space} (c : Continuous d) (k) : B0 fun x => nn (d x) k := by
  have := c.measurable
  --> this : Measurable d
  exact ⟨by unfold nn ro; fun_prop, 1, fun _ => nb _ _⟩
lemma LD.sl {f : Space → ℝ} {a c : ℝ} {w : Space} {x v : X} (d : X → Space) (p : LD w (d x) f a) (h : ∀ t : ℝ, d (x+t•v) = d x+t•c•w) :
    LD v x (fun x => f (d x)) (c*a) := LD.lift d (HasLineDerivAt.smul (𝕜 := ℝ) p c) h
lemma LD.ln {f : Space → ℝ} {a : ℝ} {x : X} {i k R} (p : LD (uu k) (x i-R) f a) (j) : LD (ee j k) x (fun x => f (x i-R)) (kr i j*a) :=
  LD.sl (fun x => x i-R) p (by intro t; simp [ee_ap]; /-> t : ℝ  ⊢ x i + t • kr i j • uu k - R = x i - R + t • kr i j • uu k -/ abel)
lemma LD.le {f : Space → ℝ} {a : ℝ} {x : X} {i j k} (p : LD (uu k) (x i-x j) f a) (l) : LD (ee l k) x (fun x => f (x i-x j)) ((kr i l-kr j l)*a) :=
  LD.sl (fun x => x i-x j) p (by intro t; simp [ee_ap]; /-> t : ℝ  ⊢ x i + t • kr i l • uu k - (x j + t • kr j l • uu k) = x i - x j + t • (kr i l - kr j l) • uu k -/ module)
lemma b2gg {d : X → Space} (c : Continuous d) (b : B1 fun x => ro (d x)) (k) : B2 fun x => gg (d x) k :=
  cgr (P := B2) ((b0n c k).neg.m2 (b.mul b)) (by unfold gg; /-> ⊢ ∀ (x : X), -nn (d x) k * (ro (d x) * ro (d x)) = -ro (d x) ^ 2 * nn (d x) k -/ rg)
lemma ldee {x : X} (o : Om x) (i j l k) : LD (ee l k) x (fun x => ro (x i-x j)) ((kr i l-kr j l)*gg (x i-x j) k) := by
  by_cases h : i = j
  --> h : i = j
  · simpa [h] using LD.const (ro 0)
  --> h : ¬i = j
  exact (ldo' (o.2 i j h) k).le l
lemma ggs (a b : Space) (k) : gg (a-b) k = -gg (b-a) k := by simp only [gg, nn, ro, norm_sub_rev a b, PiLp.sub_apply]; /-> ⊢ -‖b - a‖⁻¹ ^ 2 * ((a.ofLp k - b.ofLp k) * ‖b - a‖⁻¹) = -(-‖b - a‖⁻¹ ^ 2 * ((b.ofLp k - a.ofLp k) * ‖b - a‖⁻¹)) -/ ring
def dU (i k) (x : X) := ∑ j, gg (x i-x j) k+∑ a, (-(Zn a:ℝ))*gg (x i-Rn a) k
lemma b2dU (i k) : B2 (dU i k) := (B2.sum fun j => b2gg (by fun_prop) (b1e i j) k).add (.sum fun a => (B0.const _).m2 (b2gg (by fun_prop) (b1n i a) k))
lemma ldU {x : X} (o : Om x) (i k) : LD (ee i k) x U (dU i k x) := by
  refine ((LD.sum (s := .univ) fun l => ((LD.sum (s := .univ) fun j => ldee o l j i k).cm (1/2)).add (LD.sum (s := .univ) fun a => ((ldo' (o.1 l a) k).ln i).cm (-(Zn a:ℝ)))).add (.const E0)).cg ?_ fun _ => rfl
  --> ⊢ ∑ i_1, (1 / 2 * ∑ i_2, (kr i_1 i - kr i_2 i) * gg (x i_1 - x i_2) k + ∑ i_2, -↑(Zn i_2) * (kr i_1 i * gg (x i_1 - Rn i_2) k)) + 0 = dU i k x
  simp [dU, sub_mul, Finset.sum_add_distrib, ← Finset.mul_sum, kr, ggs _ (x i)]; /-> ⊢ 2⁻¹ * (∑ x_1, gg (x i - x x_1) k + ∑ x_1, gg (x i - x x_1) k) = ∑ x_1, gg (x i - x x_1) k -/ ring
lemma ib1 (i a k) {F G : Space → ℝ} (h : Ts f) (p : B2 fun x => F (x i-Rn a)) (q : B2 fun x => G (x i-Rn a))
    (d : ∀ y, y ≠ 0 → LD (uu k) y F (G y)) : Has (fun x => G (x i-Rn a)*f x+F (x i-Rn a)*pd i k f x) 0 :=
  ibp i k h p q fun x o => ((d _ (o.1 i a)).ln i).cg (by simp [kr])
def ww (y : Space) := (1-nn y 0^2)*ro y
def wd (y : Space) (w : Fin 3 → ℝ) := ((3*nn y 0^2-1)*sn y w-2*nn y 0*w 0)*ro y^2
lemma nuc (i a) (h : Ts f) : Has (fun x => wd (x i-Rn a) (fun k => pd i k f x)+2*ro (x i-Rn a)*pd i 0 (pd i 0 f) x) 0 := by
  have b := b1n i a
  --> b : B1 fun x => ro (x i - Rn a)
  have N (k l) {f} (h : Ts f) := ib1 i a k (F := fun y => nn y l) (G := fun y => nd y (uu k) l) h (B0.b2 (by fun_prop)) (B0.m1 (by unfold sn; fun_prop) b).b2 fun y h => ldn h _ _
  --> N : ∀ (k l : Fin 3) {f : X → ℝ}, Ts f → Has (fun x => nd (x i - Rn a) (uu k).ofLp l * f x + nn (x i - Rn a) l * pd i k f x) 0
  have W (k) := ib1 i a k (F := ww) (G := fun y => wd y (uu k)) (h.d (ee i k)) (B0.m1 (by fun_prop) b).b2 (B0.m2 (by unfold sn; fun_prop) (cgr (P := B2) (b.mul b))) fun y h =>
    (((LD.const 1).sub (ldn h _ 0).sq).mul (ldo h _)).cg (by unfold wd nd; /-> k : Fin 3;  y : Space;  h : y ≠ 0  ⊢ (0 - 2 * nn y 0 * (((uu k).ofLp 0 - nn y 0 * sn y (uu k).ofLp) * ro y)) * ro y + (1 - nn y 0 ^ 2) * (-ro y ^ 2 * sn y (uu k).ofLp) = ((3 * nn y 0 ^ 2 - 1) * sn y (uu k).ofLp - 2 * nn y 0 * (uu k).ofLp 0) * ro y ^ 2 -/ ring)
  --> W : ∀ (k : Fin 3), Has (fun x => wd (x i - Rn a) (uu k).ofLp * dd (ee i k) f x + ww (x i - Rn a) * pd i k (dd (ee i k) f) x) 0
  refine (Has.sum0 fun k => (((((W k).sub (N 0 0 ((h.d (ee i k)).d (ee i k)))).add (N k 0 ((h.d (ee i k)).d (ee i 0)))).sub (N 0 k ((h.d (ee i k)).d (ee i 0)))).add (N k k ((h.d (ee i 0)).d (ee i 0)))).cg (fun _ => rfl)).cae (aeO.mono fun x o => ?_)
  --> x : X;  o : Om x  ⊢ (long)
  simp only [Fin.sum_univ_three, pd, h.comm (ee i 0) (ee i 1), h.comm (ee i 0) (ee i 2), (h.d _).comm (ee i 0) (ee i 1), (h.d _).comm (ee i 0) (ee i 2)]
  simp [wd, ww, nd, sn, kr]
  linear_combination -ro (x i-Rn a)*dd (ee i 0) (dd (ee i 0) f) x*n1 (o.1 i a)
def qq : ℝ := 0.65
structure Tr (a u : ℝ → ℝ) : Prop where
  sa : Sm a
  su : Sm u
  da : ∀ t, HasDerivAt a (qq*u t) t
  du : ∀ t, HasDerivAt u (-qq*a t) t
  ba : ∀ t, |a t| ≤ 1
  bu : ∀ t, |u t| ≤ 1
def si (t : ℝ) := Real.sin (qq*t)
def co (t : ℝ) := Real.cos (qq*t)
variable {a u : ℝ → ℝ}
lemma Tr.rot (T : Tr a u) : Tr u (-a) := ⟨T.su, T.sa.neg, fun t => (T.du t).congr_deriv (by simp), fun t => (T.da t).neg.congr_deriv (by simp), T.bu, by simpa using T.ba⟩
lemma tr1 : Tr si co := ⟨by unfold Sm si; fun_prop, by unfold Sm co; fun_prop, fun t => (hasDerivAt_const_mul qq).sin.congr_deriv (by unfold co; /-> ⊢ Real.cos (qq * t) * qq = qq * Real.cos (qq * t) -/ ring),
  fun t => (hasDerivAt_const_mul qq).cos.congr_deriv (by unfold si; ring), fun _ => Real.abs_sin_le_one _, fun _ => Real.abs_cos_le_one _⟩
lemma sc (t) : si t^2+co t^2 = 1 := Real.sin_sq_add_cos_sq _
lemma Tr.s (T : Tr a u) (i) : Sm fun x : X => a (x i 0) := T.sa.comp (by fun_prop)
lemma Tr.b (T : Tr a u) (i) : B0 fun x : X => a (x i 0) := ⟨(T.s i).continuous.measurable, 1, fun _ => T.ba _⟩
lemma Tr.l (T : Tr a u) (j i k) (x : X) : LD (ee i k) x (fun x => a (x j 0)) (kr j i*(kr 0 k*(qq*u (x j 0)))) := ((ldx i k j 0 x).comp (T.da _)).cg
def DD (a u : ℝ → ℝ) (f : X → ℝ) (x : X) := ∑ i, (u (x i 0)*pd i 0 f x+(-qq/2)*(a (x i 0)*f x))
def LL (u : ℝ → ℝ) (f : X → ℝ) (x : X) := ∑ i, pd i 0 (fun x => u (x i 0)*f x) x
def CC (a u : ℝ → ℝ) (i) (f : X → ℝ) (x : X) := -qq*a (x i 0)*pd i 0 f x-qq^2/2*u (x i 0)*f x
lemma Tr.D (T : Tr a u) (p : Ts f) : Ts (DD a u f) := .sum fun i => ((p.d _).sm (T.rot.s i)).add ((p.sm (T.s i)).cm _)
lemma Tr.L (T : Tr a u) (p : Ts f) : Ts (LL u f) := .sum fun i => (p.sm (T.rot.s i)).d _
lemma Tr.dm (T : Tr a u) (p : Ts f) (i) (x) : pd i 0 (fun x => a (x i 0)*f x) x = qq*u (x i 0)*f x+a (x i 0)*pd i 0 f x :=
  ((p.sm (T.s i)).de ((T.l i i 0 x).mul p.ld)).trans (by simp [kr])
lemma Tr.Lm (T : Tr a u) (p : Ts f) (q : Ts g) (x) : LL u (fun x => f x*g x) x = DD a u f x*g x+f x*DD a u g x := by
  simp only [LL, DD, T.rot.dm (p.mul q), Finset.sum_mul, Finset.mul_sum, ← Finset.sum_add_distrib]
  --> ⊢ ∑ x_1, (qq * (-a) ((x x_1).ofLp 0) * (f x * g x) + u ((x x_1).ofLp 0) * pd x_1 0 (fun x => f x * g x) x) = ∑ x_1, ((u ((x x_1).ofLp 0) * pd x_1 0 f x + -qq / 2 * (a ((x x_1).ofLp 0) * f x)) * g x + f x * (u ((x x_1).ofLp 0) * pd x_1 0 g x + -qq / 2 * (a ((x x_1).ofLp 0) * g x)))
  exact Finset.sum_congr rfl fun i _ => by simp only [pd, p.dm q, Pi.neg_apply]; /-> i : Fin 11;  x✝ : i ∈ Finset.univ  ⊢ qq * -a ((x i).ofLp 0) * (f x * g x) + u ((x i).ofLp 0) * (dd (ee i 0) f x * g x + f x * dd (ee i 0) g x) = (u ((x i).ofLp 0) * dd (ee i 0) f x + -qq / 2 * (a ((x i).ofLp 0) * f x)) * g x + f x * (u ((x i).ofLp 0) * dd (ee i 0) g x + -qq / 2 * (a ((x i).ofLp 0) * g x)) -/ ring
lemma krs {α : Type} [Fintype α] [DecidableEq α] (i : α) (f : α → ℝ) : ∑ j, kr j i*f j = f i := by simp [kr]
lemma Tr.dD (T : Tr a u) (p : Ts f) (i k x) : pd i k (DD a u f) x = DD a u (pd i k f) x+kr 0 k*CC a u i f x := by
  refine ((T.D p).de (LD.sum fun j => ((T.rot.l j i k x).mul (p.d _).ld).add (((T.l j i k x).mul p.ld).cm _))).trans ?_
  --> ⊢ ∑ i_1, (kr i_1 i * (kr 0 k * (qq * (-a) ((x i_1).ofLp 0))) * dd (ee i_1 0) f x + u ((x i_1).ofLp 0) * dd (ee i k) (dd (ee i_1 0) f) x + -qq / 2 * (kr i_1 i * (kr 0 k * (qq * u ((x i_1).ofLp 0))) * f x + a ((x i_1).ofLp 0) * dd (ee i k) f x)) = …
  rw [← krs i fun j => kr 0 k*CC a u j f x, DD, ← Finset.sum_add_distrib]
  --> ⊢ … = ∑ x_1, (u ((x x_1).ofLp 0) * pd x_1 0 (pd i k f) x + -qq / 2 * (a ((x x_1).ofLp 0) * pd i k f x) + kr x_1 i * (kr 0 k * CC a u x_1 f x))
  exact Finset.sum_congr rfl fun j _ => by simp only [pd, p.comm (ee i k) (ee j 0), CC, Pi.neg_apply]; ring
lemma Tr.ib (T : Tr a u) (p : Ts f) (b : B2 F) (i j) {G K : X → ℝ} (g : B2 G) (k : B2 K)
    (d : ∀ l x, Om x → LD (ee l 0) x F (kr i l*G x-kr j l*K x)) :
    Has (fun x => (G x*u (x i 0)-K x*u (x j 0))*f x+F x*LL u f x) 0 :=
  (Has.sum0 fun l => ibp l 0 (p.sm (T.rot.s l)) b (cgr (P := B2) (((B0.const (kr i l)).m2 g).add ((B0.const (-kr j l)).m2 k))) (d l)).cg fun x => by
    --> ⊢ ∑ i_1, ((kr i i_1 * G x - kr j i_1 * K x) * (u ((x i_1).ofLp 0) * f x) + F x * pd i_1 0 (fun x => u ((x i_1).ofLp 0) * f x) x) = (G x * u ((x i).ofLp 0) - K x * u ((x j).ofLp 0)) * f x + F x * LL u f x
    simp [LL, Finset.sum_add_distrib, sub_mul, kr, Finset.mul_sum, mul_assoc]
lemma Tr.sk {b c} (T : Tr a u) (S : Tr b c) (p : Ts f) (q : Ts g) (i) :
    Has (fun x => qq*c (x i 0)*u (x i 0)*(f x*g x)+b (x i 0)*(DD a u f x*g x+f x*DD a u g x)) 0 :=
  (T.ib (p.mul q) (S.b i).b2 i i ((B0.const qq).mul (S.rot.b i)).b2 (B0.const 0).b2 fun l x _ => (S.l i l 0 x).cg (by simp [kr])).cg fun x => by rw [T.Lm p q]; /-> ⊢ (qq * c ((x i).ofLp 0) * u ((x i).ofLp 0) - 0 * u ((x i).ofLp 0)) * (f x * g x) + b ((x i).ofLp 0) * (DD a u f x * g x + f x * DD a u g x) = qq * c ((x i).ofLp 0) * u ((x i).ofLp 0) * (f x * g x) + b ((x i).ofLp 0) * (DD a u f x * g x + f x * DD a u g x) -/ ring
lemma Tr.sk0 (T : Tr a u) (p : Ts f) (q : Ts g) : Has (fun x => DD a u f x*g x+f x*DD a u g x) 0 :=
  (T.ib (p.mul q) (B0.const 1).b2 0 0 (B0.const 0).b2 (B0.const 0).b2 fun l x _ => (LD.const 1).cg).cg fun x => by rw [T.Lm p q]; /-> ⊢ (0 * u ((x 0).ofLp 0) - 0 * u ((x 0).ofLp 0)) * (f x * g x) + 1 * (DD a u f x * g x + f x * DD a u g x) = DD a u f x * g x + f x * DD a u g x -/ ring
def KK (a u : ℝ → ℝ) (i) (f : X → ℝ) (x : X) := CC a u i f x^2-qq*a (x i 0)*pd i 0 f x*CC a u i f x+(qq*u (x i 0)*pd i 0 f x)^2-qq^3/2*u (x i 0)*a (x i 0)*pd i 0 f x*f x
lemma Tr.kin (T : Tr a u) (p : Ts f) (i) :
    Has (fun x => KK a u i f x-(∑ k, pd i k (DD a u f) x^2+∑ k, pd i k f x*pd i k (DD a u (DD a u f)) x)) 0 := by
  have d := T.D p; have e := p.d (ee i 0)
  --> d : Ts (DD a u f);  e : Ts (dd (ee i 0) f)
  refine ((((T.sk T e e i).mul qq).add ((T.sk T.rot e p i).mul (qq^2/2))).sub (Has.sum0 fun k => T.sk0 (p.d (ee i k)) (d.d (ee i k)))).cg fun x => ?_
  --> x : X  ⊢ (long)
  have h1 := T.dD p; have h2 := T.dD d
  --> h1 : ∀ (i : Fin 11) (k : Fin 3) (x : X), pd i k (DD a u f) x = DD a u (pd i k f) x + kr 0 k * CC a u i f x
  --> h2 : ∀ (i : Fin 11) (k : Fin 3) (x : X), pd i k (DD a u (DD a u f)) x = DD a u (pd i k (DD a u f)) x + kr 0 k * CC a u i (DD a u f) x
  --> ⊢ (long)
  simp only [pd] at h1 h2
  --> h1 : ∀ (i : Fin 11) (k : Fin 3) (x : X), dd (ee i k) (DD a u f) x = DD a u (dd (ee i k) f) x + kr 0 k * CC a u i f x
  --> h2 : ∀ (i : Fin 11) (k : Fin 3) (x : X), dd (ee i k) (DD a u (DD a u f)) x = DD a u (dd (ee i k) (DD a u f)) x + kr 0 k * CC a u i (DD a u f) x
  --> ⊢ (long)
  simp [Fin.sum_univ_three, KK, pd, h1, h2, CC, kr]; ring
def EE (a u : ℝ → ℝ) (i j) (x : X) := (3*nn (x i-x j) 0^2-1)*ro (x i-x j)*((u (x i 0)-u (x j 0))*ro (x i-x j))^2-qq*gg (x i-x j) 0*(a (x i 0)*u (x i 0)-a (x j 0)*u (x j 0))
lemma Tr.pe (T : Tr a u) (p : Ts f) (i j) : Has (fun x => EE a u i j x*f x-ro (x i-x j)*LL u (LL u f) x) 0 := by
  by_cases h : i = j
  --> h : i = j
  · simpa [h, EE, ro] using has0
  --> h : ¬i = j
  have b := b1e i j
  --> b : B1 fun x => ro (x i - x j)
  have g := b2gg (d := fun x => x i-x j) (by fun_prop) b 0
  --> g : B2 fun x => gg (x i - x j) 0
  have m := T.su.continuous.measurable
  --> m : Measurable u
  have l : B0 fun x : X => (u (x i 0)-u (x j 0))*ro (x i-x j) := ⟨by unfold ro; fun_prop, 1, fun x => by
    --> x : X  ⊢ |(fun x => (u ((x i).ofLp 0) - u ((x j).ofLp 0)) * ro (x i - x j)) x| ≤ 1
    rw [abs_mul, abs_of_nonneg (ro0 _)]
    --> ⊢ |u ((x i).ofLp 0) - u ((x j).ofLp 0)| * ro (x i - x j) ≤ 1
    refine mul_inv_le_one_of_le₀ (le_trans ?_ (PiLp.norm_apply_le _ 0)) (norm_nonneg _)
    --> ⊢ |u ((x i).ofLp 0) - u ((x j).ofLp 0)| ≤ ‖(x i - x j).ofLp 0‖
    simpa using convex_univ.norm_image_sub_le_of_norm_hasDerivWithin_le (C := 1) (x := x j 0) (y := x i 0) (fun t _ => (T.du t).hasDerivWithinAt) (fun t _ => by
      --> t : (fun x => ℝ) 0;  x✝ : t ∈ Set.univ  ⊢ ‖-qq * a t‖ ≤ 1
      have := T.ba t; norm_num [qq, abs_mul]; linarith) trivial trivial⟩
  have n : B0 fun x : X => 3*nn (x i-x j) 0^2-1 := by fun_prop
  have G (k) := (n.m2 (l.m2 (b.mul b))).add (((B0.const (-qq)).mul (T.b k)).m2 g)
  --> G : ∀ (k : Fin 11), B2 fun x => (3 * nn (x i - x j) 0 ^ 2 - 1) * ((u ((x i).ofLp 0) - u ((x j).ofLp 0)) * ro (x i - x j) * (ro (x i - x j) * ro (x i - x j))) + -qq * a ((x k).ofLp 0) * gg (x i - x j) 0
  have A := T.ib (T.L p) b.b2 i j g g fun l x o => (ldee o i j l 0).cg
  --> A : Has (fun x => (gg (x i - x j) 0 * u ((x i).ofLp 0) - gg (x i - x j) 0 * u ((x j).ofLp 0)) * LL u f x + ro (x i - x j) * LL u (LL u f) x) 0
  have B := T.ib p (((T.rot.b i).sub (T.rot.b j)).m2 g) i j (G i) (G j) fun l x o =>
    (((T.rot.l i l 0 x).sub (T.rot.l j l 0 x)).mul ((((ldo (o.2 i j h) (uu 0)).sq.cm (-1)).mul (ldn (o.2 i j h) _ 0)).le l)).cg
      (by simp only [nd, snu, uu_ap, gg, show kr (0:Fin 3) 0 = 1 from rfl, Pi.neg_apply]; ring) (by unfold gg; /-> l : Fin 11;  x : X;  o : Om x  ⊢ ∀ (x : X), (u ((x i).ofLp 0) - u ((x j).ofLp 0)) * (-1 * ro (x i - x j) ^ 2 * nn (x i - x j) 0) = (u ((x i).ofLp 0) - u ((x j).ofLp 0)) * (-ro (x i - x j) ^ 2 * nn (x i - x j) 0) -/ rg)
  exact (B.sub A).cg (by unfold EE; rg)
lemma Tr.pn (T : Tr a u) (p : Ts f) (i b) : Has (fun x => ro (x i-Rn b)*LL u (LL u f) x+gg (x i-Rn b) 0*u (x i 0)*(u (x i 0)*pd i 0 f x-qq*a (x i 0)*f x)) 0 := by
  have g := b2gg (d := fun x => x i-Rn b) (by fun_prop) (b1n i b) 0
  --> g : B2 fun x => gg (x i - Rn b) 0
  have A := T.ib (T.L p) (b1n i b).b2 i i g (B0.const 0).b2 fun l x o => ((ldo' (o.1 i b) 0).ln l).cg
  --> A : Has (fun x => (gg (x i - Rn b) 0 * u ((x i).ofLp 0) - 0 * u ((x i).ofLp 0)) * LL u f x + ro (x i - Rn b) * LL u (LL u f) x) 0
  have B := Has.sum' (Finset.univ.erase i) fun l h => ibp l 0 (p.sm (T.rot.s l)) ((T.rot.b i).m2 g) (B0.const 0).b2 fun x _ =>
    .aff (by simp [ee_ap, kr, (Finset.ne_of_mem_erase h).symm])
  --> B : Has (fun x => ∑ i_1 ∈ Finset.univ.erase i, (0 * (u ((x i_1).ofLp 0) * f x) + u ((x i).ofLp 0) * gg (x i - Rn b) 0 * pd i_1 0 (fun x => u ((x i_1).ofLp 0) * f x) x)) (∑ i ∈ Finset.univ.erase i, 0)
  refine (A.sub B).cg (fun x => ?_) (by simp)
  --> x : X
  --> ⊢ (… - 0 * u ((x i).ofLp 0)) * LL u f x + ro (x i - Rn b) * LL u (LL u f) x - ∑ i_1 ∈ Finset.univ.erase i, (0 * (u ((x i_1).ofLp 0) * f x) + u ((x i).ofLp 0) * gg (x i - Rn b) 0 * pd i_1 0 (fun x => u ((x i_1).ofLp 0) * f x) x) = ro (x i - Rn b) * LL u (LL u f) x + gg (x i - Rn b) 0 * u ((x i).ofLp 0) * …
  simp only [zero_mul, zero_add, ← Finset.mul_sum]
  --> ⊢ (… - 0) * LL u f x + ro (x i - Rn b) * LL u (LL u f) x - … * ∑ i ∈ Finset.univ.erase i, pd i 0 (fun x => u ((x i).ofLp 0) * f x) x = …
  rw [Finset.sum_erase_eq_sub (Finset.mem_univ i), T.rot.dm p i, LL, Pi.neg_apply]; /-> ⊢ … * ∑ i, … + ro (x i - Rn b) * LL u (LL u f) x - u ((x i).ofLp 0) * gg (x i - Rn b) 0 * (∑ x_1, pd x_1 0 (fun x => u ((x x_1).ofLp 0) * f x) x - (qq * -a ((x i).ofLp 0) * f x + u ((x i).ofLp 0) * pd i 0 f x)) = … -/ ring
def Q2 (a u) (f : X → ℝ) := 2*(Q (DD a u f) (DD a u f)+Q f (DD a u (DD a u f)))
def PN (a u : ℝ → ℝ) (i b) (f : X → ℝ) (x : X) := gg (x i-Rn b) 0*u (x i 0)*(u (x i 0)*pd i 0 f x-qq*a (x i 0)*f x)
lemma Tr.q2 (T : Tr a u) (p : Ts f) : Has (fun x => ∑ i, (KK a u i f x+(∑ j, EE a u i j x)*(f x*f x/2)+∑ b, (Zn b:ℝ)*PN a u i b (fun x => f x*f x) x)) (Q2 a u f) := by
  have d := T.D p; have r := p.mul p
  --> d : Ts (DD a u f);  r : Ts fun x => f x * f x
  have e (x) : LL u (LL u fun x => f x*f x) x = 2*(DD a u f x^2+f x*DD a u (DD a u f) x) := by
    have : LL u (fun x => f x*f x) = fun x => 2*f x*DD a u f x := by ext x; rw [T.Lm p p]; /-> ⊢ DD a u f x * f x + f x * DD a u f x = 2 * f x * DD a u f x -/ ring
    rw [this, T.Lm (p.cm 2) d]
    --> ⊢ DD a u (fun x => 2 * f x) x * DD a u f x + 2 * f x * DD a u (DD a u f) x = …
    have : DD a u (fun x => 2*f x) x = 2*DD a u f x := by
      simp only [DD, Finset.mul_sum, pd, (p.cm 2).de (p.ld.cm 2)]; /-> ⊢ ∑ x_1, (u ((x x_1).ofLp 0) * (2 * dd (ee x_1 0) f x) + -qq / 2 * (a ((x x_1).ofLp 0) * (2 * f x))) = ∑ i, 2 * (u ((x i).ofLp 0) * dd (ee i 0) f x + -qq / 2 * (a ((x i).ofLp 0) * f x)) -/ exact Finset.sum_congr rfl (by rg)
    rw [this]; /-> ⊢ 2 * DD a u f x * DD a u f x + 2 * f x * DD a u (DD a u f) x = 2 * (DD a u f x ^ 2 + f x * DD a u (DD a u f) x) -/ ring
  refine ((((d.hQ2.add (p.hQ (T.D d))).mul 2).sub ((T.sk0 p d).mul (2*E0))).add (Has.sum fun i => ((T.kin p i).add ((Has.sum0 (T.pe r i)).mul (1/2))).add (Has.sum fun b => (T.pn r i b).mul (Zn b)))).cg (fun x => ?_) (by simp [Q2])
  --> x : X  ⊢ (long)
  have (i b) (z : ℝ) (w : ℝ) : (Zn b:ℝ)*(ro (x i-Rn b)*z+w) = (Zn b*ro (x i-Rn b))*z+Zn b*w := by ring
  simp only [this, PN, U, Vc, neg_mul, Finset.sum_neg_distrib, Finset.sum_add_distrib, Finset.sum_sub_distrib, ← Finset.sum_mul, ← Finset.mul_sum, e]; ring
def E2 (i j) (x : X) := EE si co i j x+EE co (-si) i j x
lemma E2le (i j x) : E2 i j x ≤ 2*ro (x i-x j) := by
  have n := (sq_le_one_iff_abs_le_one _).2 (nb (x i-x j) 0)
  --> n : nn (x i - x j) 0 ^ 2 ≤ 1
  have r := ro0 (x i-x j)
  --> r : 0 ≤ ro (x i - x j)
  have c : (co (x i 0)-co (x j 0))^2+(si (x i 0)-si (x j 0))^2 ≤ (x i 0-x j 0)^2 := by
    have := Real.one_sub_sq_div_two_le_cos (x := qq*x i 0-qq*x j 0)
    --> this : 1 - (qq * (x i).ofLp 0 - qq * (x j).ofLp 0) ^ 2 / 2 ≤ Real.cos (qq * (x i).ofLp 0 - qq * (x j).ofLp 0)
    rw [Real.cos_sub] at this
    --> this : … ≤ Real.cos (qq * (x i).ofLp 0) * Real.cos (qq * (x j).ofLp 0) + Real.sin (qq * (x i).ofLp 0) * Real.sin (qq * (x j).ofLp 0)
    have a := sc (x i 0); have b := sc (x j 0)
    --> a : si ((x i).ofLp 0) ^ 2 + co ((x i).ofLp 0) ^ 2 = 1
    --> b : si ((x j).ofLp 0) ^ 2 + co ((x j).ofLp 0) ^ 2 = 1
    unfold si co qq at *; linarith [sq_nonneg (x i 0-x j 0)]
  have m : ((x i 0-x j 0)*ro (x i-x j))^2 ≤ 1 := n
  simp only [E2, EE, Pi.neg_apply]
  linear_combination 3*ro (x i-x j)^3*((co (x i 0)-co (x j 0))^2+(si (x i 0)-si (x j 0))^2)*n+2*ro (x i-x j)^3*c+2*ro (x i-x j)*m
lemma third (p : Ts f) : Has (fun x => ∑ i, (3*qq^2*pd i 0 f x^2+qq^4/4*f x^2+(∑ j, E2 i j x)*(f x*f x/2)+∑ b, (Zn b:ℝ)*(f x*wd (x i-Rn b) fun k => pd i k f x))) (Q2 si co f+Q2 co (-si) f) := by
  have r := p.mul p
  --> r : Ts fun x => f x * f x
  have N (i b) := (((nuc i b r).mul (1/2)).sub (ib1 i b 0 (r.d (ee i 0)) (b1n i b).b2 (b2gg (by fun_prop) (b1n i b) 0) fun y h => ldo' h 0)).mul (Zn b)
  --> N : ∀ (i : Fin 11) (b : Fin 6), Has (fun x => ↑(Zn b) * (1 / 2 * ((wd (x i - Rn b) fun k => pd i k (fun x => f x * f x) x) + 2 * ro (x i - Rn b) * pd i 0 (pd i 0 fun x => f x * f x) x) - (gg (x i - Rn b) 0 * dd (ee i 0) (fun x => f x * f x) x + ro (x i - Rn b) * pd i 0 (dd (ee i 0) fun x => f x * f x) x))) (↑(Zn b) * (1 / 2 * 0 - 0))
  refine (((tr1.q2 p).add (tr1.rot.q2 p)).add (Has.sum fun i => Has.sum (N i))).cg (fun x => ?_) (by simp)
  --> x : X  ⊢ (long)
  simp only [← Finset.sum_add_distrib]; refine Finset.sum_congr rfl fun i _ => ?_
  --> i : Fin 11;  x✝ : i ∈ Finset.univ  ⊢ (long)
  simp only [E2, Finset.sum_add_distrib, KK, CC, PN, Fin.sum_univ_six, Pi.neg_apply, pd, p.dm p, wd, sn]
  linear_combination (norm := (simp only [Fin.sum_univ_six]; ring1)) (3*qq^2*dd (ee i 0) f x^2+qq^4/4*f x^2+2*f x*dd (ee i 0) f x*∑ b, (Zn b:ℝ)*gg (x i-Rn b) 0)*sc (x i 0)
def AA (a : ℝ → ℝ) (f : X → ℝ) (x : X) := (∑ i, a (x i 0))*f x
lemma Tr.A (T : Tr a u) (p : PT f) : PT (AA a f) := ⟨p.t.sm (ContDiff.sum fun i _ => T.s i), fun i j n s x => by
  --> ⊢ AA a f (x ∘ ⇑(Equiv.swap i j)) = -AA a f x
  unfold AA; rw [p.p i j n s]; /-> ⊢ (∑ i_1, a (((x ∘ ⇑(Equiv.swap i j)) i_1).ofLp 0)) * -f x = -((∑ i, a ((x i).ofLp 0)) * f x) -/ simp [Equiv.sum_comp (Equiv.swap i j) fun i => a (x i 0)]⟩
lemma Tr.PD (T : Tr a u) (p : PT f) : PT (DD a u f) := ⟨T.D p.t, fun i j n s x => by
  --> ⊢ DD a u f (x ∘ ⇑(Equiv.swap i j)) = -DD a u f x
  have e : (fun x : X => f (x ∘ Equiv.swap i j)) = fun x => -1*f x := by simp [p.p i j n s]
  unfold DD; rw [← Finset.sum_neg_distrib]
  --> ⊢ ∑ i_1, (u (((x ∘ ⇑(Equiv.swap i j)) i_1).ofLp 0) * pd i_1 0 f (x ∘ ⇑(Equiv.swap i j)) + -qq / 2 * (a (((x ∘ ⇑(Equiv.swap i j)) i_1).ofLp 0) * f (x ∘ ⇑(Equiv.swap i j)))) = ∑ x_1, -(u ((x x_1).ofLp 0) * pd x_1 0 f x + -qq / 2 * (a ((x x_1).ofLp 0) * f x))
  refine Fintype.sum_equiv (Equiv.swap i j) _ _ fun l => ?_
  --> l : Fin 11
  --> ⊢ u (((x ∘ ⇑(Equiv.swap i j)) l).ofLp 0) * pd l 0 f (x ∘ ⇑(Equiv.swap i j)) + -qq / 2 * (a (((x ∘ ⇑(Equiv.swap i j)) l).ofLp 0) * f (x ∘ ⇑(Equiv.swap i j))) = -(u ((x ((Equiv.swap i j) l)).ofLp 0) * pd ((Equiv.swap i j) l) 0 f x + -qq / 2 * (a ((x ((Equiv.swap i j) l)).ofLp 0) * f x))
  rw [← congrFun (p.t.dp _ l 0) x, e, p.p i j n s]
  --> ⊢ … * pd ((Equiv.swap i j) l) 0 (fun x => -1 * f x) x + -qq / 2 * (… * -f x) = …
  simp only [pd, (p.t.cm _).de (p.t.ld.cm _), Function.comp]; /-> ⊢ u ((x ((Equiv.swap i j) l)).ofLp 0) * (-1 * dd (ee ((Equiv.swap i j) l) 0) f x) + -qq / 2 * (a ((x ((Equiv.swap i j) l)).ofLp 0) * -f x) = -(u ((x ((Equiv.swap i j) l)).ofLp 0) * dd (ee ((Equiv.swap i j) l) 0) f x + …) -/ ring⟩
lemma Tr.HA (T : Tr a u) (p : PT f) (x) : H (AA a f) x = AA a (H f) x-qq*DD a u f x := by
  have t := (T.A p).t
  --> t : Ts (AA a f)
  have l (i k x) := (LD.sum (s := .univ) fun j => T.l j i k x).cg (krs _ _) fun _ => rfl
  --> l : ∀ (i : Fin 11) (k : Fin 3) (x : X), LD (ee i k) x (fun x => ∑ i, a ((x i).ofLp 0)) (kr 0 k * (qq * u ((x i).ofLp 0)))
  have d (i) : ∑ k, pd i k (pd i k (AA a f)) x = (∑ i, a (x i 0))*∑ k, pd i k (pd i k f) x+2*qq*(u (x i 0)*pd i 0 f x+(-qq/2)*(a (x i 0)*f x)) := by
    have (k : _) := (t.d (ee i k)).de (((((T.rot.l i i k x).cm qq).cm (kr 0 k)).mul p.t.ld |>.add ((l i k x).mul (p.t.d (ee i k)).ld)).cg rfl fun x => (t.de ((l i k x).mul p.t.ld)).symm)
    --> this : ∀ (k : Fin 3), dd (ee i k) (dd (ee i k) (AA a f)) x = kr 0 k * (qq * (kr i i * (kr 0 k * (qq * (-a) ((x i).ofLp 0))))) * f x + kr 0 k * (qq * u ((x i).ofLp 0)) * dd (ee i k) f x + (kr 0 k * (qq * u ((x i).ofLp 0)) * dd (ee i k) f x + (∑ i, a ((x i).ofLp 0)) * dd (ee i k) (dd (ee i k) f) x)
    simp [pd, this, Fin.sum_univ_three, kr]; ring
  simp only [H, TT, d, AA, DD, Finset.sum_add_distrib, ← Finset.mul_sum]; /-> ⊢ -1 / 2 * ((∑ x_1, a ((x x_1).ofLp 0)) * ∑ i, ∑ k, pd i k (pd i k f) x + 2 * qq * (∑ x_1, u ((x x_1).ofLp 0) * pd x_1 0 f x + -qq / 2 * ∑ i, a ((x i).ofLp 0) * f x)) + U x * ((∑ x_1, a ((x x_1).ofLp 0)) * f x) = (∑ x_1, a ((x x_1).ofLp 0)) * (-1 / 2 * ∑ i, ∑ k, pd i k (pd i k f) x + U x * f x) - qq * (∑ x_1, u ((x x_1).ofLp 0) * pd x_1 0 f x + -qq / 2 * ∑ i, a ((x i).ofLp 0) * f x) -/ ring
lemma Tr.AD (T : Tr a u) (p : PT f) : Has (fun x => ∑ i, qq*u (x i 0)^2*f x^2) (-2*ip (AA a f) (DD a u f)) :=
  ((Has.sum0 (T.sk T p.t p.t)).add (((T.A p).t.l2.has (T.D p.t).l2).mul (-2))).cg fun x => by
    --> ⊢ ∑ i, (qq * u ((x i).ofLp 0) * u ((x i).ofLp 0) * (f x * f x) + a ((x i).ofLp 0) * (DD a u f x * f x + f x * DD a u f x)) + -2 * (AA a f x * DD a u f x) = ∑ i, qq * u ((x i).ofLp 0) ^ 2 * f x ^ 2
    simp only [AA, Finset.sum_add_distrib, ← Finset.sum_mul, sq, mul_assoc]; /-> ⊢ ∑ x_1, qq * (u ((x x_1).ofLp 0) * (u ((x x_1).ofLp 0) * (f x * f x))) + (∑ i, a ((x i).ofLp 0)) * … + -2 * ((∑ x_1, a ((x x_1).ofLp 0)) * (f x * DD a u f x)) = ∑ x_1, qq * (u ((x x_1).ofLp 0) * (u ((x x_1).ofLp 0) * (f x * f x))) -/ ring
lemma hyp (i a) (p : Ts f) (v : Space → Fin 3 → ℝ) (v' : Space → Fin 3 → Fin 3 → ℝ) (D : Space → ℝ) (D' : Space → Fin 3 → ℝ)
    (b0 : ∀ l, B0 fun x : X => v (x i-Rn a) l) (b1 : ∀ k l, B1 fun x => v' (x i-Rn a) k l) (c1 : B1 fun x => D (x i-Rn a))
    (c2 : ∀ k, B2 fun x => D' (x i-Rn a) k) (d1 : ∀ y ≠ 0, ∀ k l, LD (uu k) y (v · l) (v' y k l))
    (d2 : ∀ y ≠ 0, ∀ k, LD (uu k) y D (D' y k)) (e : ∀ y ≠ 0, D y = ∑ l, v' y l l) :
    Has (fun x => ∑ k, (∑ l, v' (x i-Rn a) k l*pd i l f x+D' (x i-Rn a) k*f x/2)*pd i k f x-(∑ l, v (x i-Rn a) l*dU i l x)*f x^2)
      (ip (H f) fun x => 2*∑ l, v (x i-Rn a) l*pd i l f x+D (x i-Rn a)*f x) := by
  have L := ((sumI L2 Ts.zero.l2 .add (s := .univ) fun l => (b0 l).b1.l2 (p.d (ee i l))).mul 2).add (c1.l2 p)
  --> L : L2 fun x => 2 * ∑ i_1, v (x i - Rn a) i_1 * dd (ee i i_1) f x + D (x i - Rn a) * f x
  have K (j k) : Has (fun x => kr i j*((∑ l, v' (x i-Rn a) k l*pd i l f x+D' (x i-Rn a) k*f x/2)*pd j k f x)+pd j k (pd j k f) x*(∑ l, v (x i-Rn a) l*pd i l f x+D (x i-Rn a)*f x/2)) 0 := by
    have q := p.d (ee j k)
    --> q : Ts (dd (ee j k) f)
    have A (l) := ibp j k (q.mul (p.d (ee i l))) (b0 l).b2 ((B0.const _).m2 (b1 k l).b2) fun x o => (d1 _ (o.1 i a) k l).ln j
    --> A : ∀ (l : Fin 3), Has (fun x => kr i j * v' (x i - Rn a) k l * (dd (ee j k) f x * dd (ee i l) f x) + v (x i - Rn a) l * pd j k (fun x => dd (ee j k) f x * dd (ee i l) f x) x) 0
    have B (l) := ib1 i a l (F := (v · l)) (G := (v' · l l)) (q.mul q) (b0 l).b2 (b1 l l).b2 fun y h => d1 y h l l
    --> B : ∀ (l : Fin 3), Has (fun x => v' (x i - Rn a) l l * (dd (ee j k) f x * dd (ee j k) f x) + v (x i - Rn a) l * pd i l (fun x => dd (ee j k) f x * dd (ee j k) f x) x) 0
    have C := ibp j k (q.mul p) c1.b2 ((B0.const _).m2 (c2 k)) fun x o => (d2 _ (o.1 i a) k).ln j
    --> C : Has (fun x => kr i j * D' (x i - Rn a) k * (dd (ee j k) f x * f x) + D (x i - Rn a) * pd j k (fun x => dd (ee j k) f x * f x) x) 0
    refine ((Has.sum0 A).add ((C.sub (Has.sum0 B)).mul (1/2))).cae (aeO.mono fun x o => ?_)
    --> x : X;  o : Om x  ⊢ (long)
    simp only [pd, q.dm (p.d _), q.dm p, e _ (o.1 i a), Fin.sum_univ_three, fun l => p.comm (ee j k) (ee i l)]; ring
  have V (l) := ibp i l (p.mul p) ((b0 l).m1 b1U).b2 (((b1 l l).mul b1U).add ((b0 l).m2 (b2dU i l))) fun x o =>
    (((d1 _ (o.1 i a) l l).ln i).mul (ldU o i l)).cg (by simp [kr])
  --> V : ∀ (l : Fin 3), Has (fun x => (v' (x i - Rn a) l l * U x + v (x i - Rn a) l * dU i l x) * (f x * f x) + v (x i - Rn a) l * U x * pd i l (fun x => f x * f x) x) 0
  refine (((p.h.has L).add (Has.sum0 fun j => Has.sum0 (K j))).sub (Has.sum0 V)).cae (aeO.mono fun x o => ?_)
  --> x : X;  o : Om x  ⊢ (long)
  have (f : Fin 11 → ℝ) : ∑ j, kr i j*f j = f i := by simp [kr]
  simp only [Finset.sum_add_distrib, ← Finset.mul_sum, ← Finset.sum_mul, this, H, TT, e _ (o.1 i a), pd, p.dm p]
  simp only [Fin.sum_univ_three]; ring
end
section
def Po := List ℚ
def ev : List ℚ → ℝ → ℝ | [], _ => 0 | c::p, r => c+r*ev p r
def pa : List ℚ → List ℚ → List ℚ | [], q => q | a::p, q => match q with | [] => a::p | b::q => (a+b)::pa p q
def ps (c : ℚ) (p : List ℚ) := p.map (c*·)
def pm : List ℚ → List ℚ → List ℚ | [], _ => [] | a::p, q => pa (ps a q) (0::pm p q)
def de : List ℚ → List ℚ | [] => [] | _::p => pa p (0::de p)
def eq : List ℚ → ℚ → ℚ | [], _ => 0 | c::p, r => c+r*eq p r
lemma eqv (p) (r : ℚ) : ev p r = eq p r := by induction p <;> simp [ev, eq, *]
lemma eva (p q r) : ev (pa p q) r = ev p r+ev q r := by
  induction p generalizing q <;> cases q <;> simp [pa, ev, *]; /-> head✝¹ : ℚ;  tail_ih✝ : ∀ (q : List ℚ), ev (pa tail✝¹ q) r = ev tail✝¹ r + ev q r;  head✝ : ℚ  ⊢ ↑head✝¹ + ↑head✝ + r * (ev tail✝¹ r + ev tail✝ r) = ↑head✝¹ + r * ev tail✝¹ r + (↑head✝ + r * ev tail✝ r) -/ ring
lemma evs (c p r) : ev (ps c p) r = c*ev p r := by
  unfold ps; induction p <;> simp [ev, *]; ring
lemma evm (p q r) : ev (pm p q) r = ev p r*ev q r := by induction p <;> simp [pm, ev, eva, evs, *]; /-> head✝ : ℚ;  tail_ih✝ : ev (pm tail✝ q) r = ev tail✝ r * ev q r  ⊢ ↑head✝ * ev q r + r * (ev tail✝ r * ev q r) = (↑head✝ + r * ev tail✝ r) * ev q r -/ ring
lemma evd (p r) : HasDerivAt (ev p) (ev (de p) r) r := by
  induction p with
  --> ⊢ HasDerivAt (ev []) (ev (de []) r) r
  | nil => exact hasDerivAt_const _ _
  --> a : ℚ;  h : HasDerivAt (ev p) (ev (de p) r) r  ⊢ HasDerivAt (ev (a :: p)) (ev (de (a :: p)) r) r
  | cons a p h => exact (((hasDerivAt_id r).mul h).const_add (a:ℝ)).congr_deriv (by simp [de, eva, ev])
lemma evt (p : List ℚ) (r) : ev p r = (p.headD 0:ℚ)+r*ev p.tail r := by cases p <;> simp [ev]
inductive Ex | l (p : List ℚ) | c (q : ℚ) | x | a (p q : Ex) | s (p q : Ex) | m (p q : Ex) | w (p : Ex) (n : ℕ)
instance : Add Ex := ⟨.a⟩
instance : Sub Ex := ⟨.s⟩
instance : Mul Ex := ⟨.m⟩
def Ex.v (r : ℝ) : Ex → ℝ | .l p => ev p r | .c q => q | .x => r | .a p q => p.v r+q.v r | .s p q => p.v r-q.v r | .m p q => p.v r*q.v r | .w p n => p.v r^n
def pw (p : List ℚ) : ℕ → List ℚ | 0 => [1] | n+1 => pm p (pw p n)
def Ex.p : Ex → List ℚ | .l p => p | .c q => [q] | .x => [0,1] | .a u v => pa u.p v.p | .s u v => pa u.p (ps (-1) v.p) | .m u v => pm u.p v.p | .w u n => pw u.p n
lemma Ex.ok (e : Ex) (r) : ev e.p r = e.v r := by
  have w (p n) : ev (pw p n) r = ev p r^n := by induction n <;> simp [pw, ev, evm, *, pow_succ']
  induction e <;> simp [Ex.p, Ex.v, ev, eva, evs, evm, sub_eq_add_neg, *]
@[simp] lemma va (p q : Ex) (r) : (p+q).v r = p.v r+q.v r := rfl
@[simp] lemma vs (p q : Ex) (r) : (p-q).v r = p.v r-q.v r := rfl
@[simp] lemma vm (p q : Ex) (r) : (p*q).v r = p.v r*q.v r := rfl
def qf (m : Fin 6 → ℝ) (x y z : ℝ) := m 0*x^2+m 1*y^2+m 2*z^2+2*m 3*x*y+2*m 4*x*z+2*m 5*y*z
def ez : List ℤ → ℝ → ℝ | [], _ => 0 | c::p, r => c+r*ez p r
def za : List ℤ → List ℤ → List ℤ | [], q => q | a::p, q => match q with | [] => a::p | b::q => Int.add a b::za p q
def zs (c : ℤ) (p : List ℤ) := p.map (Int.mul c)
lemma eza (p q r) : ez (za p q) r = ez p r+ez q r := by
  induction p generalizing q <;> cases q <;> simp [za, ez, *]; /-> head✝¹ : ℤ;  tail_ih✝ : ∀ (q : List ℤ), ez (za tail✝¹ q) r = ez tail✝¹ r + ez q r;  head✝ : ℤ  ⊢ ↑head✝¹ + ↑head✝ + r * (ez tail✝¹ r + ez tail✝ r) = ↑head✝¹ + r * ez tail✝¹ r + (↑head✝ + r * ez tail✝ r) -/ ring
lemma ezs (c p r) : ez (zs c p) r = c*ez p r := by
  unfold zs; induction p <;> simp [ez, *]; ring
def cz (p : List ℕ) := p.map Int.ofNat
lemma cz0 (r) : ez (cz []) r = 0 := rfl
lemma cz1 (a p r) : ez (cz (a::p)) r = a+r*ez (cz p) r := by simp [cz, ez]
def ml (a b : ℕ) (p : List ℕ) : ℕ → List ℕ :=
  List.rec (fun v => [Nat.mul b v]) (fun x _ f v => Nat.add (Nat.mul a x) (Nat.mul b v)::f x) p
lemma mle (a b p v r) : ez (cz (ml a b p v)) r = b*v+(a+b*r)*ez (cz p) r := by
  induction p generalizing v with
  --> ⊢ ez (cz (ml a b [] v)) r = ↑b * ↑v + (↑a + ↑b * r) * ez (cz []) r
  | nil => simp [ml, cz0, cz1]
  --> x : ℕ;  h : ∀ (v : ℕ), ez (cz (ml a b p v)) r = ↑b * ↑v + (↑a + ↑b * r) * ez (cz p) r
  --> ⊢ ez (cz (ml a b (x :: p) v)) r = ↑b * ↑v + (↑a + ↑b * r) * ez (cz (x :: p)) r
  | cons x p h => change ez (cz ((a*x+b*v)::ml a b p x)) r = _; simp [cz1, h]; /-> ⊢ ↑a * ↑x + ↑b * ↑v + r * (↑b * ↑x + (↑a + ↑b * r) * ez (cz p) r) = ↑b * ↑v + (↑a + ↑b * r) * (↑x + r * ez (cz p) r) -/ ring
def ax (c : ℕ) (p : List ℕ) : List ℕ → List ℕ :=
  List.rec (fun q => q) (fun x _ f q => List.rec (Nat.mul c x::f []) (fun y t _ => Nat.add (Nat.mul c x) y::f t) q) p
lemma axe (c p q r) : ez (cz (ax c p q)) r = c*ez (cz p) r+ez (cz q) r := by
  induction p generalizing q with
  --> ⊢ ez (cz (ax c [] q)) r = ↑c * ez (cz []) r + ez (cz q) r
  | nil => simp [ax, cz0]
  | cons x p h =>
    --> x : ℕ;  h : ∀ (q : List ℕ), ez (cz (ax c p q)) r = ↑c * ez (cz p) r + ez (cz q) r
    --> ⊢ ez (cz (ax c (x :: p) q)) r = ↑c * ez (cz (x :: p)) r + ez (cz q) r
    rcases q with _|⟨y,q⟩
    --> ⊢ ez (cz (ax c (x :: p) [])) r = ↑c * ez (cz (x :: p)) r + ez (cz []) r
    · change ez (cz ((c*x)::ax c p [])) r = _; simp [cz0, cz1, h]; /-> ⊢ ↑c * ↑x + r * (↑c * ez (cz p) r) = ↑c * (↑x + r * ez (cz p) r) -/ ring
    --> y : ℕ  ⊢ ez (cz (ax c (x :: p) (y :: q))) r = ↑c * ez (cz (x :: p)) r + ez (cz (y :: q)) r
    · change ez (cz ((c*x+y)::ax c p q)) r = _; simp [cz1, h]; /-> ⊢ ↑c * ↑x + ↑y + r * (↑c * ez (cz p) r + ez (cz q) r) = ↑c * (↑x + r * ez (cz p) r) + (↑y + r * ez (cz q) r) -/ ring
def bi : ℕ → List ℕ | 0 => [1] | n+1 => ml 999 999 (bi n) 0
lemma ezb (n r) : ez (cz (bi n)) r = (999*(1+r))^n := by induction n <;> simp [bi, cz0, cz1, mle, pow_succ, *]; /-> a✝ : ez (cz (bi n✝)) r = (999 * (1 + r)) ^ n✝  ⊢ (999 + 999 * r) * (999 * (1 + r)) ^ n✝ = (999 * (1 + r)) ^ n✝ * (999 * (1 + r)) -/ ring
def frc (n : ℕ) (f : ℕ → List ℕ) : List ℕ := Nat.rec (f 0) (fun k _ => f k.succ) n
lemma frce (n f) : frc n f = f n := by cases n <;> rfl
def bp (a b : ℕ) : List ℕ → List ℕ
  | [] => []
  | c::p => if c = 0 then ml a b (bp a b p) 0 else ax c (frc p.length bi) (ml a b (bp a b p) 0)
lemma bpe (a b : ℕ) (r s : ℝ) (h : a+b*s = 999*(1+s)*r) (p) : 999*(1+s)*ez (cz (bp a b p)) s = (999*(1+s))^p.length*ez (cz p) r := by
  induction p with
  --> ⊢ 999 * (1 + s) * ez (cz (bp a b [])) s = (999 * (1 + s)) ^ [].length * ez (cz []) r
  | nil => simp [bp, cz0]
  | cons c p i =>
    --> c : ℕ;  i : 999 * (1 + s) * ez (cz (bp a b p)) s = (999 * (1 + s)) ^ p.length * ez (cz p) r
    --> ⊢ 999 * (1 + s) * ez (cz (bp a b (c :: p))) s = (999 * (1 + s)) ^ (c :: p).length * ez (cz (c :: p)) r
    unfold bp; split_ifs with z <;> simp only [z, axe, mle, frce, ezb, cz1, List.length_cons, mul_pow] at i ⊢ <;> push_cast <;>
    linear_combination (a+b*s)*i+999^p.length*(1+s)^p.length*ez (cz p) r*h
def bn (a b : ℕ) (p : List ℤ) := za (cz (bp a b (p.map Int.toNat))) (zs (-1) (cz (bp a b (p.map fun c => (-c).toNat))))
lemma ezn (a b : ℕ) (r s : ℝ) (h : a+b*s = 999*(1+s)*r) (p) : 999*(1+s)*ez (bn a b p) s = (999*(1+s))^p.length*ez p r := by
  have e : ez p r = ez (cz (p.map Int.toNat)) r-ez (cz (p.map fun c => (-c).toNat)) r := by
    induction p with
    --> ⊢ ez [] r = ez (cz (List.map Int.toNat [])) r - ez (cz (List.map (fun c => (-c).toNat) [])) r
    | nil => simp [ez, cz0]
    | cons c p i =>
      --> c : ℤ;  i : ez p r = ez (cz (List.map Int.toNat p)) r - ez (cz (List.map (fun c => (-c).toNat) p)) r
      --> ⊢ ez (c :: p) r = ez (cz (List.map Int.toNat (c :: p))) r - ez (cz (List.map (fun c => (-c).toNat) (c :: p))) r
      have : (c:ℝ) = (c.toNat:ℕ)-((-c).toNat:ℕ) := by exact_mod_cast (Int.toNat_sub_toNat_neg c).symm
      simp only [List.map_cons, cz1, ez, i]; /-> ⊢ ↑c + r * (ez (cz (List.map Int.toNat p)) r - ez (cz (List.map (fun c => (-c).toNat) p)) r) = ↑c.toNat + r * ez (cz (List.map Int.toNat p)) r - (↑(-c).toNat + r * ez (cz (List.map (fun c => (-c).toNat) p)) r) -/ linarith
  have A := bpe a b r s h (p.map Int.toNat); have B := bpe a b r s h (p.map fun c => (-c).toNat)
  --> A : 999 * (1 + s) * ez (cz (bp a b (List.map Int.toNat p))) s = (999 * (1 + s)) ^ (List.map Int.toNat p).length * ez (cz (List.map Int.toNat p)) r
  --> B : 999 * (1 + s) * ez (cz (bp a b (List.map (fun c => (-c).toNat) p))) s = (999 * (1 + s)) ^ (List.map (fun c => (-c).toNat) p).length * ez (cz (List.map (fun c => (-c).toNat) p)) r
  rw [List.length_map] at A B
  --> A : … = (999 * (1 + s)) ^ p.length * ez (cz (List.map Int.toNat p)) r
  --> B : … = (999 * (1 + s)) ^ p.length * …
  rw [bn, eza, ezs, e]; push_cast; /-> ⊢ 999 * (1 + s) * (ez (cz (bp a b (List.map Int.toNat p))) s + -1 * ez (cz (bp a b (List.map (fun c => (-c).toNat) p))) s) = (999 * (1 + s)) ^ p.length * (ez (cz (List.map Int.toNat p)) r - ez (cz (List.map (fun c => (-c).toNat) p)) r) -/ linarith
def pd3 (a b c d e f : ℤ) : Bool := 0 ≤ a ∧ ((d = 0 ∧ e = 0 ∧ f = 0 ∧ 0 ≤ b ∧ 0 ≤ c) ∨ (0 < a ∧ ((b = 0 ∧ d = 0 ∧ f = 0 ∧ e*e ≤ a*c) ∨
  (0 < a*b-d*d ∧ (a*f-d*e)*(a*f-d*e) ≤ (a*b-d*d)*(a*c-e*e)))))
lemma pd3ok {a b c d e f} (h : pd3 a b c d e f) (x y z : ℝ) : 0 ≤ a*x^2+b*y^2+c*z^2+2*d*x*y+2*e*x*z+2*f*y*z := by
  simp only [pd3, decide_eq_true_eq] at h
  --> h : 0 ≤ a ∧ (d = 0 ∧ e = 0 ∧ f = 0 ∧ 0 ≤ b ∧ 0 ≤ c ∨ 0 < a ∧ (b = 0 ∧ d = 0 ∧ f = 0 ∧ e * e ≤ a * c ∨ 0 < a * b - d * d ∧ (a * f - d * e) * (a * f - d * e) ≤ (a * b - d * d) * (a * c - e * e)))
  rcases h with ⟨a0, ⟨rfl,rfl,rfl,_,_⟩|⟨a1, ⟨rfl,rfl,rfl,h⟩|⟨g,h⟩⟩⟩
  --> a0 : 0 ≤ a;  left✝ : 0 ≤ b;  right✝ : 0 ≤ c
  --> ⊢ 0 ≤ ↑a * x ^ 2 + ↑b * y ^ 2 + ↑c * z ^ 2 + 2 * ↑0 * x * y + 2 * ↑0 * x * z + 2 * ↑0 * y * z
  · simp; /-> ⊢ 0 ≤ ↑a * x ^ 2 + ↑b * y ^ 2 + ↑c * z ^ 2 -/ positivity
  --> a0 : 0 ≤ a;  a1 : 0 < a;  h : e * e ≤ a * c
  --> ⊢ 0 ≤ ↑a * x ^ 2 + ↑0 * y ^ 2 + ↑c * z ^ 2 + 2 * ↑0 * x * y + 2 * ↑e * x * z + 2 * ↑0 * y * z
  · rify at a1 h; refine nonneg_of_mul_nonneg_right ?_ a1
    --> a1 : 0 < ↑a;  h : ↑e * ↑e ≤ ↑a * ↑c
    --> ⊢ 0 ≤ ↑a * (↑a * x ^ 2 + ↑0 * y ^ 2 + ↑c * z ^ 2 + 2 * ↑0 * x * y + 2 * ↑e * x * z + 2 * ↑0 * y * z)
    push_cast; /-> ⊢ 0 ≤ ↑a * (↑a * x ^ 2 + 0 * y ^ 2 + ↑c * z ^ 2 + 2 * 0 * x * y + 2 * ↑e * x * z + 2 * 0 * y * z) -/ linear_combination z^2*h+sq_nonneg (a*x+e*z)
  --> a0 : 0 ≤ a;  a1 : 0 < a;  g : 0 < a * b - d * d
  --> h : (a * f - d * e) * (a * f - d * e) ≤ (a * b - d * d) * (a * c - e * e)
  · rify at a1 g h; refine nonneg_of_mul_nonneg_right ?_ (mul_pos a1 g)
    --> a1 : 0 < ↑a;  g : 0 < ↑a * ↑b - ↑d * ↑d
    --> h : (↑a * ↑f - ↑d * ↑e) * (↑a * ↑f - ↑d * ↑e) ≤ (↑a * ↑b - ↑d * ↑d) * (↑a * ↑c - ↑e * ↑e)
    --> ⊢ 0 ≤ ↑a * (↑a * ↑b - ↑d * ↑d) * (… + 2 * ↑f * y * z)
    linear_combination z^2*h+sq_nonneg ((a*b-d*d)*y+(a*f-d*e)*z)+mul_nonneg g.le (sq_nonneg (a*x+d*y+e*z))
def al : ℕ → (a b c d e f : List ℤ) → Bool
  | 0,a,b,c,d,e,f => a = [] ∧ b = [] ∧ c = [] ∧ d = [] ∧ e = [] ∧ f = []
  | n+1,a,b,c,d,e,f => pd3 (a.headD 0) (b.headD 0) (c.headD 0) (d.headD 0) (e.headD 0) (f.headD 0) && al n a.tail b.tail c.tail d.tail e.tail f.tail
lemma alok {n a b c d e f} (h : al n a b c d e f) {s : ℝ} (s0 : 0 ≤ s) (x y z : ℝ) :
    0 ≤ ez a s*x^2+ez b s*y^2+ez c s*z^2+2*ez d s*x*y+2*ez e s*x*z+2*ez f s*y*z := by
  have t (p : List ℤ) : ez p s = (p.headD 0:ℤ)+s*ez p.tail s := by cases p <;> simp [ez]
  induction n generalizing a b c d e f with
  --> h : al 0 a b c d e f = true
  | zero => simp [al] at h; /-> h : a = [] ∧ b = [] ∧ c = [] ∧ d = [] ∧ e = [] ∧ f = [] -/ simp [h, ez]
  | succ n i =>
    --> i : ∀ {a b c d e f : List ℤ}, al n a b c d e f = true → 0 ≤ ez a s * x ^ 2 + ez b s * y ^ 2 + ez c s * z ^ 2 + 2 * ez d s * x * y + 2 * ez e s * x * z + 2 * ez f s * y * z
    --> h : al (n + 1) a b c d e f = true
    rw [al, Bool.and_eq_true] at h
    --> h : pd3 (a.headD 0) (b.headD 0) (c.headD 0) (d.headD 0) (e.headD 0) (f.headD 0) = true ∧ al n a.tail b.tail c.tail d.tail e.tail f.tail = true
    rw [t a, t b, t c, t d, t e, t f]; /-> ⊢ 0 ≤ (↑(a.headD 0) + s * ez a.tail s) * x ^ 2 + (↑(b.headD 0) + s * ez b.tail s) * y ^ 2 + (↑(c.headD 0) + s * ez c.tail s) * z ^ 2 + 2 * (↑(d.headD 0) + s * ez d.tail s) * x * y + 2 * (↑(e.headD 0) + s * ez e.tail s) * x * z + 2 * (↑(f.headD 0) + s * ez f.tail s) * y * z -/ linear_combination pd3ok h.1 x y z+s*i h.2
def PZ (m : Fin 6 → List ℤ) (a b : ℕ) := ∀ r : ℝ, a ≤ 999*r → 999*r < b → ∀ x y z, 0 ≤ qf (fun i => ez (m i) r) x y z
lemma PZ.tr {m a b c} (p : PZ m a b) (q : PZ m b c) : PZ m a c := fun r u v => (lt_or_ge (999*r) b).elim (p r u) (q r · v)
lemma PZ.mk {m : Fin 6 → List ℤ} {a b} (n) (h : (∀ i, (m i).length = n) ∧ al n (bn a b (m 0)) (bn a b (m 1)) (bn a b (m 2)) (bn a b (m 3)) (bn a b (m 4)) (bn a b (m 5))) : PZ m a b := by
  intro r u v x y z
  --> r : ℝ;  u : ↑a ≤ 999 * r;  v : 999 * r < ↑b;  x y z : ℝ  ⊢ 0 ≤ qf (fun i => ez (m i) r) x y z
  obtain ⟨s,s0,e⟩ : ∃ s : ℝ, 0 ≤ s ∧ a+b*s = 999*(1+s)*r := ⟨(999*r-a)/(b-999*r), div_nonneg (by linarith) (by linarith), by
    --> ⊢ ↑a + ↑b * ((999 * r - ↑a) / (↑b - 999 * r)) = 999 * (1 + (999 * r - ↑a) / (↑b - 999 * r)) * r
    have := sub_pos.2 v; field_simp; /-> this : 0 < ↑b - 999 * r  ⊢ ↑a * (↑b - 999 * r) + ↑b * (999 * r - ↑a) = 999 * r * (↑b - 999 * r + (999 * r - ↑a)) -/ ring⟩
  have k (i) := ezn a b r s e (m i)
  --> k : ∀ (i : Fin 6), 999 * (1 + s) * ez (bn a b (m i)) s = (999 * (1 + s)) ^ (m i).length * ez (m i) r
  simp only [h.1] at k
  --> k : ∀ (i : Fin 6), 999 * (1 + s) * ez (bn a b (m i)) s = (999 * (1 + s)) ^ n * ez (m i) r
  refine nonneg_of_mul_nonneg_right (a := (999*(1+s))^n) ?_ (by positivity)
  --> ⊢ 0 ≤ (999 * (1 + s)) ^ n * qf (fun i => ez (m i) r) x y z
  unfold qf
  --> ⊢ 0 ≤ (999 * (1 + s)) ^ n * ((fun i => ez (m i) r) 0 * x ^ 2 + (fun i => ez (m i) r) 1 * y ^ 2 + (fun i => ez (m i) r) 2 * z ^ 2 + 2 * (fun i => ez (m i) r) 3 * x * y + 2 * (fun i => ez (m i) r) 4 * x * z + 2 * (fun i => ez (m i) r) 5 * y * z)
  linear_combination 999*(1+s)*alok h.2 s0 x y z+x^2*k 0+y^2*k 1+z^2*k 2+2*x*y*k 3+2*x*z*k 4+2*y*z*k 5
def PE (m : Fin 6 → Ex) (R : ℚ) := ∀ r : ℝ, 0 ≤ r → r < R → ∀ x y z, 0 ≤ qf (fun i => (m i).v r) x y z
lemma PZ.pe {m b e R} (p : PZ m 0 b) (D : ℚ) (h : 0 < D ∧ (b:ℚ) = 999*R ∧ ∀ i, (pa (ps (-D) (Ex.p (e i))) ((m i).map Int.cast)).all (· = 0)) : PE e R := by
  intro r u v x y z
  --> r : ℝ;  u : 0 ≤ r;  v : r < ↑R;  x y z : ℝ  ⊢ 0 ≤ qf (fun i => Ex.v r (e i)) x y z
  have a (p : List ℚ) : (∀ c ∈ p, c = 0) → ev p r = 0 := by induction p <;> simp_all [ev]
  have c (p : List ℤ) : ev (p.map Int.cast) r = ez p r := by induction p <;> simp [ev, ez, *]
  have k (i) : ez (m i) r = D*(e i).v r := by
    have := a _ (by simpa only [List.all_eq_true, decide_eq_true_eq] using h.2.2 i)
    --> this : ev (pa (ps (-D) (e i).p) (List.map Int.cast (m i))) r = 0
    rw [eva, evs, c, Ex.ok] at this; push_cast at this; /-> this : -↑D * Ex.v r (e i) + ez (m i) r = 0 -/ linarith
  have hb := h.2.1; have d := h.1; rify at hb d
  --> hb : ↑b = 999 * ↑R;  d : 0 < ↑D
  have := p r (by simpa) (by linarith) x y z
  --> this : 0 ≤ qf (fun i => ez (m i) r) x y z
  simp only [qf, k] at this ⊢
  --> this : 0 ≤ ↑D * Ex.v r (e 0) * x ^ 2 + ↑D * Ex.v r (e 1) * y ^ 2 + ↑D * Ex.v r (e 2) * z ^ 2 + 2 * (↑D * Ex.v r (e 3)) * x * y + 2 * (↑D * Ex.v r (e 4)) * x * z + 2 * (↑D * Ex.v r (e 5)) * y * z
  --> ⊢ 0 ≤ Ex.v r (e 0) * x ^ 2 + Ex.v r (e 1) * y ^ 2 + Ex.v r (e 2) * z ^ 2 + 2 * Ex.v r (e 3) * x * y + 2 * Ex.v r (e 4) * x * z + 2 * Ex.v r (e 5) * y * z
  exact nonneg_of_mul_nonneg_right (by linarith) d
def ct (R : ℚ) (p : List ℚ) (r : ℝ) := if r < R then ev p r else 0
lemma ctc {R p} (h : eq p R = 0) : Continuous (ct R p) := by
  have : ct R p = fun r : ℝ => if R ≤ r then 0 else ev p r := by ext r; unfold ct; /-> r : ℝ  ⊢ (if r < ↑R then ev p r else 0) = if ↑R ≤ r then 0 else ev p r -/ grind
  rw [this]; /-> ⊢ Continuous fun r => if ↑R ≤ r then 0 else ev p r -/ exact continuous_const.if_le (continuous_iff_continuousAt.2 fun r => (evd p r).continuousAt) continuous_const continuous_id (by rintro _ rfl; /-> ⊢ 0 = ev p ↑R -/ simp [eqv, h])
def V2 (R : ℚ) (p : List ℚ) := eq p R = 0 ∧ eq (de p) R = 0
instance (R p) : Decidable (V2 R p) := by unfold V2; /-> ⊢ Decidable (eq p R = 0 ∧ eq (de p) R = 0) -/ infer_instance
lemma V2.d {R p} (h : V2 R p) (r) : HasDerivAt (ct R p) (ct R (de p) r) r := by
  refine hasDerivAt_of_hasDerivAt_of_ne' (x := R) (fun t n => ?_) (ctc h.1).continuousAt (ctc h.2).continuousAt r
  --> t : ℝ;  n : t ≠ ↑R  ⊢ HasDerivAt (ct R p) (ct R (de p) t) t
  rcases lt_or_gt_of_ne n with u|u
  --> u : t < ↑R
  · refine ((evd p t).congr_deriv (by simp [ct, u])).congr_of_eventuallyEq ?_
    --> ⊢ ct R p =ᶠ[𝓝 t] ev p
    filter_upwards [gt_mem_nhds u] with t u; /-> n : t✝ ≠ ↑R;  u✝ : t✝ < ↑R  ⊢ ct R p t = ev p t -/ simp [ct, u]
  --> u : ↑R < t
  · refine ((hasDerivAt_const t (0:ℝ)).congr_deriv (by simp [ct, u.not_gt])).congr_of_eventuallyEq ?_
    --> ⊢ ct R p =ᶠ[𝓝 t] fun x => 0
    filter_upwards [lt_mem_nhds u] with t u; /-> n : t✝ ≠ ↑R;  u✝ : ↑R < t✝  ⊢ ct R p t = 0 -/ simp [ct, u.not_gt]
def cy (R p) (y : Space) := ct R p ‖y‖
@[fun_prop] lemma b0c (R p) {d : X → Space} (c : Continuous d) : B0 fun x => cy R p (d x) := by
  have e : Continuous (ev p) := continuous_iff_continuousAt.2 fun r => (evd p r).continuousAt
  obtain ⟨C,h⟩ := (isCompact_Icc (a := (0:ℝ)) (b := R)).exists_bound_of_continuousOn e.continuousOn
  --> C : ℝ;  h : ∀ x ∈ Set.Icc 0 ↑R, ‖ev p x‖ ≤ C
  refine ⟨Measurable.ite (measurableSet_lt c.norm.measurable measurable_const) (e.comp c.norm).measurable measurable_const, |C|, fun x => ?_⟩
  --> x : X  ⊢ |(fun x => cy R p (d x)) x| ≤ |C|
  simp only [cy, ct]; split_ifs with u
  --> u : ‖d x‖ < ↑R  ⊢ |ev p ‖d x‖| ≤ |C|
  · exact (h _ ⟨norm_nonneg _, u.le⟩).trans (le_abs_self _)
  --> u : ¬‖d x‖ < ↑R  ⊢ |0| ≤ |C|
  · simp
structure Pu where
  (s a κ : ℚ)
  b : ℕ
structure Dat where
  (R : ℚ)
  (h k f g m : List ℚ)
  P : Fin 2 → Pu
def Dn : Fin 6 → Fin 6 → ℚ := ![![0,4.78,7.76,2.67,8.06,2.25],![4.78,0,4.07,5.96,3.75,6.2],![7.76,4.07,0,9.24,1.45,8.52],![2.67,5.96,9.24,0,9.48,4.59],![8.06,3.75,1.45,9.48,0,8.96],![2.25,6.2,8.52,4.59,8.96,0]]
open Ex in
def ue (D R : ℚ) : Ex := l [1/D,1/D^2,1/D^3,1/D^4,1/D^5,1/D^5/(D-R)]
def s6 (f : Fin 6 → Ex) := f 0+f 1+f 2+f 3+f 4+f 5
def Ge (a : Fin 6) (R : ℚ) (n : ℕ) := s6 fun b => if b = a then .c 0 else .c (Zn b)*(ue (Dn a b) R).w n
namespace Dat
open Ex
variable (d : Dat)
def U : Ex := l [1,0,-1/d.R^2]
def E (p : Pu) : Ex := x*(c p.a*d.U-c (2/d.R^2*(p.b+2)))
def PS (f : Pu → Ex) : Ex := c (d.P 0).s*f (d.P 0)*d.U.w (2*((d.P 0).b+1))+c (d.P 1).s*f (d.P 1)*d.U.w (2*((d.P 1).b+1))
def W := d.PS fun _ => d.U*d.U
def XX := d.PS fun p => d.U*d.E p
def YY := d.PS fun p => d.E p*d.E p-c (2*p.a)*d.U*d.U
def B : Ex := l d.h-c (1/2)*l d.k+x*(c 9.6125-d.W)
def M (a : Fin 6) (C z : ℚ) : Fin 6 → Ex := ![
  l (de d.h)+c (z/2)*l (de d.k)+c 9.6125-d.W,
  x*(c 4*d.B+c 1.5*l d.k),
  x*(l (de d.f)+c z*l (de d.g))+l d.f+c z*l d.g+c (1-3*z)*l d.m-c (Zn a)*(l d.h+c (z/2)*l d.k+c 22*x)
    +x*x*(c C-Ge a d.R 2*(l d.h+c 0.6*l d.k)-d.YY-c 22*Ge a d.R 1-c (25/9)*Ge a d.R 2*Ge a d.R 2),
  c (1/2)*x*l (de d.k),
  c (1/2)*(x*(c (1/2)*l (de (de d.h))+c (z/4)*l (de (de d.k)))+l (de d.h)-l d.h.tail+c (1/2-z)*(l (de d.k)-l d.k.tail))+l d.f+c z*l d.g-x*d.XX,
  x*(c (1/4)*l (de d.k)-l d.k.tail+l d.m)]
def N : Fin 6 → Ex := ![d.B, l d.h, l d.k, c 0, c 0, c 0]
def Sy (a : Fin 6) := 0 < d.R ∧ V2 d.R d.h ∧ V2 d.R (de d.h) ∧ V2 d.R d.k ∧ V2 d.R (de d.k) ∧ V2 d.R d.f ∧ V2 d.R d.g ∧ V2 d.R d.m ∧
  d.h.headD 0 = Zn a/2 ∧ d.k.headD 0 = Zn a ∧ ∀ j, 0 ≤ (d.P j).s ∧ 0 < (d.P j).a ∧ 0 ≤ (d.P j).κ ∧ ((d.P j).a/((d.P j).a+2*(1/d.R^2)*((d.P j).b+2)))^3 ≤ (d.P j).κ^2
structure OK (a : Fin 6) (C : ℚ) : Prop where
  s : d.Sy a
  m0 : PE (d.M a C 0) d.R
  m1 : PE (d.M a C 1) d.R
  n : PE d.N d.R
end Dat
end
section
def s3 (p : Fin 3 → ℝ) := p 0^2+p 1^2+p 2^2
lemma V2.l {R p} (h : V2 R p) {y : Space} (n : y ≠ 0) (w : Space) : LD w y (cy R p) (cy R (de p) y*sn y w) := (ldr n w).comp (h.d _)
lemma cs3 (a b c x y z : ℝ) : (a*x+b*y+c*z)^2 ≤ (a^2+b^2+c^2)*(x^2+y^2+z^2) := by
  linarith [sq_nonneg (a*y-b*x), sq_nonneg (a*z-c*x), sq_nonneg (b*z-c*y)]
lemma z1 (y) : nn y 0^2 ≤ 1 := (sq_le_one_iff_abs_le_one _).2 (nb y 0)
lemma csn {y : Space} (h : y ≠ 0) (a b : ℝ) (p) : (a*sn y p+b*p 0)^2 ≤ (a^2+2*a*b*nn y 0+b^2)*s3 p := by
  unfold sn s3
  --> ⊢ (a * (nn y 0 * p 0 + nn y 1 * p 1 + nn y 2 * p 2) + b * p 0) ^ 2 ≤ … * (p 0 ^ 2 + p 1 ^ 2 + p 2 ^ 2)
  linear_combination cs3 (a*nn y 0+b) (a*nn y 1) (a*nn y 2) (p 0) (p 1) (p 2)+a^2*(p 0^2+p 1^2+p 2^2)*n1 h
namespace Dat
variable (d : Dat) (y : Space) (p : Fin 3 → ℝ) (f : ℝ)
def v (l : Fin 3) := (cy d.R d.h y-1/2*(cy d.R d.k y*nn y 0^2))*nn y l+kr l 0*(cy d.R d.k y*nn y 0)
def v0 (l : Fin 3) := ((cy d.R (de d.h) y-1/2*(cy d.R (de d.k) y*nn y 0^2))*nn y l+kr l 0*(cy d.R (de d.k) y*nn y 0))*sn y p
def v1 (l : Fin 3) := (cy d.R d.h y-1/2*(cy d.R d.k y*nn y 0^2))*(p l-nn y l*sn y p)+cy d.R d.k y*(kr l 0-nn y 0*nn y l)*(p 0-nn y 0*sn y p)
def vd (l) := d.v0 y p l+d.v1 y p l*ro y
def D := cy d.R (de d.h) y+1/2*(nn y 0^2*cy d.R (de d.k) y)+(2*cy d.R d.h y+cy d.R d.k y*(1-2*nn y 0^2))*ro y
def Dd := (cy d.R (de (de d.h)) y+nn y 0^2*cy d.R (de (de d.k)) y/2)*sn y p
  +((2*cy d.R (de d.h) y+cy d.R (de d.k) y*(1-2*nn y 0^2))*sn y p+cy d.R (de d.k) y*nn y 0*(p 0-nn y 0*sn y p))*ro y
  +(-(2*cy d.R d.h y+cy d.R d.k y*(1-2*nn y 0^2))*sn y p-4*cy d.R d.k y*nn y 0*(p 0-nn y 0*sn y p))*(ro y*ro y)
def Kv := (cy d.R (de d.h) y+cy d.R (de d.k) y*nn y 0^2/2)*sn y p^2+cy d.R (de d.k) y*nn y 0*(p 0-nn y 0*sn y p)*sn y p
  +ro y*((cy d.R d.h y-cy d.R d.k y*nn y 0^2/2)*(s3 p-sn y p^2)+cy d.R d.k y*(p 0-nn y 0*sn y p)^2)
def Fl := ((cy d.R (de d.f) y+nn y 0^2*cy d.R (de d.g) y)*ro y+(cy d.R d.f y+nn y 0^2*cy d.R d.g y+cy d.R d.m y*(1-3*nn y 0^2))*ro y^2)*f^2
  +2*f*ro y*((cy d.R d.f y+nn y 0^2*cy d.R d.g y)*sn y p+cy d.R d.m y*nn y 0*(p 0-nn y 0*sn y p))
def PP := ∑ j, ((d.P j).s:ℝ)*Pl (d.P j).a (1/(d.R:ℝ)^2) (d.P j).b y f p
def T (Z : ℝ) := d.Kv y p+d.Dd y p*f/2+d.Fl y p f-d.PP y p f-Z*(f*wd y p+22*ro y*f^2)
def vg (z : Space) := ∑ l, d.v y l*gg z l
def K : ℚ := ∑ j, 4*(d.P j).s*(d.P j).a*(d.P j).κ
variable {d y} {a : Fin 6} {ψ : X → ℝ} {C : ℚ}
lemma Sy.lv (s : d.Sy a) (n : y ≠ 0) (w : Space) (l) : LD w y (d.v · l) (d.vd y w l) := by
  obtain ⟨_,h,_,k,_⟩ := s
  --> left✝¹ : 0 < d.R;  h : V2 d.R d.h;  left✝ : V2 d.R (de d.h);  k : V2 d.R d.k
  --> right✝ : V2 d.R (de d.k) ∧ V2 d.R d.f ∧ V2 d.R d.g ∧ V2 d.R d.m ∧ d.h.headD 0 = Zn a / 2 ∧ d.k.headD 0 = Zn a ∧ ∀ (j : Fin 2), 0 ≤ (d.P j).s ∧ 0 < (d.P j).a ∧ 0 ≤ (d.P j).κ ∧ ((d.P j).a / ((d.P j).a + 2 * (1 / d.R ^ 2) * (↑(d.P j).b + 2))) ^ 3 ≤ (d.P j).κ ^ 2
  exact ((((h.l n w).sub (((k.l n w).mul (ldn n w 0).sq).cm (1/2))).mul (ldn n w l)).add (((k.l n w).mul (ldn n w 0)).cm (kr l 0))).cg (by unfold vd v0 v1 nd; ring)
lemma Sy.lD (s : d.Sy a) (n : y ≠ 0) (w : Space) : LD w y d.D (d.Dd y w) := by
  obtain ⟨_,h,h1,k,k1,_⟩ := s
  --> left✝ : 0 < d.R;  h : V2 d.R d.h;  h1 : V2 d.R (de d.h);  k : V2 d.R d.k;  k1 : V2 d.R (de d.k)
  --> right✝ : V2 d.R d.f ∧ V2 d.R d.g ∧ V2 d.R d.m ∧ d.h.headD 0 = Zn a / 2 ∧ d.k.headD 0 = Zn a ∧ ∀ (j : Fin 2), 0 ≤ (d.P j).s ∧ 0 < (d.P j).a ∧ 0 ≤ (d.P j).κ ∧ ((d.P j).a / ((d.P j).a + 2 * (1 / d.R ^ 2) * (↑(d.P j).b + 2))) ^ 3 ≤ (d.P j).κ ^ 2
  exact (((h1.l n w).add (((ldn n w 0).sq.mul (k1.l n w)).cm (1/2))).add ((((h.l n w).cm 2).add ((k.l n w).mul ((LD.const 1).sub ((ldn n w 0).sq.cm 2)))).mul (ldo n w))).cg (by unfold Dd nd; ring)
lemma bv (d : Dat) (i a l) : B0 fun x : X => d.v (x i-Rn a) l := by unfold v; /-> ⊢ B0 fun x => (cy d.R d.h (x i - Rn a) - 1 / 2 * (cy d.R d.k (x i - Rn a) * nn (x i - Rn a) 0 ^ 2)) * nn (x i - Rn a) l + kr l 0 * (cy d.R d.k (x i - Rn a) * nn (x i - Rn a) 0) -/ fun_prop
lemma bD (d : Dat) (i a) : B1 fun x : X => d.D (x i-Rn a) := B1.add (B0.b1 (by fun_prop)) (B0.m1 (by fun_prop) (b1n i a))
def Dv (d : Dat) (i : Fin 11) (a : Fin 6) (f : X → ℝ) (x : X) := 2*∑ l, d.v (x i-Rn a) l*pd i l f x+d.D (x i-Rn a)*f x
lemma Sy.hy (s : d.Sy a) (t : Ts ψ) (i) : Has (fun x => d.Kv (x i-Rn a) (fun k => pd i k ψ x)+d.Dd (x i-Rn a) (fun k => pd i k ψ x)*ψ x/2-(∑ l, d.v (x i-Rn a) l*dU i l x)*ψ x^2) (ip (H ψ) (d.Dv i a ψ)) := by
  have b := b1n i a
  --> b : B1 fun x => ro (x i - Rn a)
  refine (hyp i a t d.v (fun y k => d.vd y (uu k)) d.D (fun y k => d.Dd y (uu k)) (bv d i a)
    (fun k l => B1.add (B0.b1 (by unfold v0 sn; fun_prop)) (B0.m1 (by unfold v1 sn; fun_prop) b)) (bD d i a)
    (fun k => B2.add (B2.add (B0.b2 (by unfold sn; fun_prop)) (B0.m2 (by unfold sn; fun_prop) b.b2)) (B0.m2 (by unfold sn; fun_prop) (b.mul b)))
    (fun y n k l => s.lv n _ l) (fun y n k => s.lD n _) fun y n => ?_).cg (fun x => ?_) rfl
  --> y : Space;  n : y ≠ 0  ⊢ d.D y = ∑ l, d.vd y (uu l).ofLp l
  · have := n1 n
    --> this : nn y 0 ^ 2 + nn y 1 ^ 2 + nn y 2 ^ 2 = 1
    simp [Fin.sum_univ_three, D, vd, v0, v1, sn, kr]; grind
  --> x : X
  --> ⊢ ∑ k, (∑ l, d.vd (x i - Rn a) (uu k).ofLp l * pd i l ψ x + d.Dd (x i - Rn a) (uu k).ofLp * ψ x / 2) * pd i k ψ x - … = (d.Kv (x i - Rn a) fun k => pd i k ψ x) + (d.Dd (x i - Rn a) fun k => pd i k ψ x) * ψ x / 2 - (∑ l, d.v (x i - Rn a) l * dU i l x) * ψ x ^ 2
  · simp [Fin.sum_univ_three, Dd, Kv, s3, vd, v0, v1, sn, kr]; ring
lemma Sy.fl (s : d.Sy a) (t : Ts ψ) (i) : Has (fun x => d.Fl (x i-Rn a) (fun k => pd i k ψ x) (ψ x)) 0 := by
  obtain ⟨_,_,_,_,_,f,g,m,_⟩ := s
  --> left✝⁴ : 0 < d.R;  left✝³ : V2 d.R d.h;  left✝² : V2 d.R (de d.h);  left✝¹ : V2 d.R d.k
  --> left✝ : V2 d.R (de d.k);  f : V2 d.R d.f;  g : V2 d.R d.g;  m : V2 d.R d.m
  --> right✝ : d.h.headD 0 = Zn a / 2 ∧ d.k.headD 0 = Zn a ∧ ∀ (j : Fin 2), 0 ≤ (d.P j).s ∧ 0 < (d.P j).a ∧ 0 ≤ (d.P j).κ ∧ ((d.P j).a / ((d.P j).a + 2 * (1 / d.R ^ 2) * (↑(d.P j).b + 2))) ^ 3 ≤ (d.P j).κ ^ 2
  have b := b1n i a
  --> b : B1 fun x => ro (x i - Rn a)
  let A (f g m : List ℚ) (y : Space) (l : Fin 3) := (cy d.R f y+nn y 0^2*(cy d.R g y-cy d.R m y))*nn y l+kr l 0*(cy d.R m y*nn y 0)
  have k (l) := ib1 i a l (F := fun y => A d.f d.g d.m y l*ro y) (G := fun y => A (de d.f) (de d.g) (de d.m) y l*nn y l*ro y+
      ((cy d.R d.f y+nn y 0^2*(cy d.R d.g y-cy d.R d.m y))*(kr l l-nn y l^2)+(2*nn y 0*(cy d.R d.g y-cy d.R d.m y)*nn y l+kr l 0*cy d.R d.m y)*(kr 0 l-nn y 0*nn y l)-A d.f d.g d.m y l*nn y l)*(ro y*ro y))
    (t.mul t) (B0.m2 (by simp only [A]; fun_prop) b.b2) (B2.add (B0.m2 (by simp only [A]; fun_prop) b.b2) (B0.m2 (by simp only [A]; fun_prop) (b.mul b))) fun y n =>
    (((((f.l n _).add ((ldn n _ 0).sq.mul ((g.l n _).sub (m.l n _)))).mul (ldn n _ l)).add (((m.l n _).mul (ldn n _ 0)).cm (kr l 0))).mul (ldo n _)).cg (by simp only [A, nd, snu, uu_ap]; /-> l : Fin 3;  y : Space;  n : y ≠ 0  ⊢ (long) -/ ring)
  refine (Has.sum0 k).cae (aeO.mono fun x o => ?_)
  --> x : X;  o : Om x  ⊢ (long)
  have := n1 (o.1 i a)
  --> this : nn (x i - Rn a) 0 ^ 2 + nn (x i - Rn a) 1 ^ 2 + nn (x i - Rn a) 2 ^ 2 = 1  ⊢ (long)
  simp [Fin.sum_univ_three, A, Fl, sn, kr, pd, t.dm t]; generalize x i-Rn a = y at *
  --> y : Space;  this : nn y 0 ^ 2 + nn y 1 ^ 2 + nn y 2 ^ 2 = 1  ⊢ (long)
  have : nn y 2^2 = 1-nn y 0^2-nn y 1^2 := by linarith
  ring_nf; simp only [this]; ring
lemma Sy.pp (s : d.Sy a) (t : PT ψ) : ∃ v, Has (fun x => ∑ i, d.PP (x i-Rn a) (fun k => pd i k ψ x) (ψ x)) v ∧ -(d.K*ns ψ) ≤ v := by
  obtain ⟨_,_,_,_,_,_,_,_,_,_,h⟩ := s
  --> left✝⁹ : 0 < d.R;  left✝⁸ : V2 d.R d.h;  left✝⁷ : V2 d.R (de d.h);  left✝⁶ : V2 d.R d.k
  --> left✝⁵ : V2 d.R (de d.k);  left✝⁴ : V2 d.R d.f;  left✝³ : V2 d.R d.g;  left✝² : V2 d.R d.m
  --> left✝¹ : d.h.headD 0 = Zn a / 2;  left✝ : d.k.headD 0 = Zn a
  --> h : ∀ (j : Fin 2), 0 ≤ (d.P j).s ∧ 0 < (d.P j).a ∧ 0 ≤ (d.P j).κ ∧ ((d.P j).a / ((d.P j).a + 2 * (1 / d.R ^ 2) * (↑(d.P j).b + 2))) ^ 3 ≤ (d.P j).κ ^ 2
  rify at h
  --> h : ∀ (j : Fin 2), 0 ≤ ↑(d.P j).s ∧ 0 < ↑(d.P j).a ∧ 0 ≤ ↑(d.P j).κ ∧ (↑(d.P j).a / (↑(d.P j).a + 2 * (1 / ↑d.R ^ 2) * (↑(d.P j).b + 2))) ^ 3 ≤ ↑(d.P j).κ ^ 2
  choose v u w using fun j => pauli (d.P j).b (h j).2.1 (by positivity) (h j).2.2.1 (h j).2.2.2 (Rn a) t.t t.p
  --> v : Fin 2 → ℝ
  --> u : ∀ (j : Fin 2), Has (fun x => ∑ i, Pl (↑(d.P j).a) (1 / ↑d.R ^ 2) (d.P j).b (x i - Rn a) (ψ x) fun k => pd i k ψ x) (v j)
  --> w : ∀ (j : Fin 2), -4 * ↑(d.P j).a * ↑(d.P j).κ * ns ψ ≤ v j
  refine ⟨_, (Has.sum fun j => (u j).mul (d.P j).s).cg (fun x => by simp only [PP, Finset.mul_sum]; exact Finset.sum_comm) rfl, ?_⟩
  --> ⊢ -(↑d.K * ns ψ) ≤ ∑ i, ↑(d.P i).s * v i
  simp only [K, Fin.sum_univ_two]; push_cast
  --> ⊢ -((4 * ↑(d.P 0).s * ↑(d.P 0).a * ↑(d.P 0).κ + 4 * ↑(d.P 1).s * ↑(d.P 1).a * ↑(d.P 1).κ) * ns ψ) ≤ ↑(d.P 0).s * v 0 + ↑(d.P 1).s * v 1
  linarith [mul_le_mul_of_nonneg_left (w 0) (h 0).1, mul_le_mul_of_nonneg_left (w 1) (h 1).1]
lemma vg0 (h : d.R ≤ ‖y‖) (z) : d.vg y z = 0 := by simp [vg, v, cy, ct, h.not_gt]
lemma Sy.out (s : d.Sy a) (h : d.R ≤ ‖y‖) (Z) : d.T y p f Z = -Z*(f*wd y p+22*ro y*f^2) := by
  have r := s.1
  --> r : 0 < d.R
  have : bu (1/(d.R:ℝ)^2) y = 0 := max_eq_right (by rw [sub_nonpos, one_div_mul_eq_div, one_le_div (by positivity)]; /-> ⊢ ↑d.R ^ 2 ≤ ‖y‖ ^ 2 -/ gcongr)
  simp only [T, PP, Pl, this]
  --> ⊢ d.Kv y p + d.Dd y p * f / 2 + d.Fl y p f - ∑ x, ↑(d.P x).s * (∑ x_1, (0 ^ ((d.P x).b + 2) * p x_1 + (↑(d.P x).a * 0 - 2 * (1 / ↑d.R ^ 2) * (↑(d.P x).b + 2)) * 0 ^ ((d.P x).b + 1) * y.ofLp x_1 * f) ^ 2 - 2 * ↑(d.P x).a * (0 ^ ((d.P x).b + 2) * f) ^ 2) - Z * (f * wd y p + 22 * ro y * f ^ 2) = …
  simp [Kv, Dd, Fl, cy, ct, h.not_gt]
lemma OK.pos (o : d.OK a C) (h : ‖y‖ < d.R) : 0 ≤ d.B.v ‖y‖ ∧ 0 ≤ ev d.h ‖y‖ ∧ 0 ≤ ev d.k ‖y‖ := by
  have := o.n _ (norm_nonneg y) h
  --> this : ∀ (x y_1 z : ℝ), 0 ≤ qf (fun i => Ex.v ‖y‖ (d.N i)) x y_1 z
  exact ⟨by simpa [qf, N] using this 1 0 0, by simpa [qf, N, Ex.v] using this 0 1 0, by simpa [qf, N, Ex.v] using this 0 0 1⟩
lemma OK.vb (o : d.OK a C) (h : ‖y‖ < d.R) (n : y ≠ 0) {z} (m : z ≠ 0) : -(ev d.h ‖y‖+0.6*ev d.k ‖y‖)*ro z^2 ≤ d.vg y z := by
  obtain ⟨_,h0,k0⟩ := o.pos h
  --> left✝ : 0 ≤ Ex.v ‖y‖ d.B;  h0 : 0 ≤ ev d.h ‖y‖;  k0 : 0 ≤ ev d.k ‖y‖
  have A := csn n 1 0 (nn z); have B := csn n (-nn y 0^2/2) (nn y 0) (nn z)
  --> A : (1 * sn y (nn z) + 0 * nn z 0) ^ 2 ≤ (1 ^ 2 + 2 * 1 * 0 * nn y 0 + 0 ^ 2) * s3 (nn z)
  --> B : (-nn y 0 ^ 2 / 2 * sn y (nn z) + nn y 0 * nn z 0) ^ 2 ≤ ((-nn y 0 ^ 2 / 2) ^ 2 + 2 * (-nn y 0 ^ 2 / 2) * nn y 0 * nn y 0 + nn y 0 ^ 2) * s3 (nn z)
  rw [s3, n1 m] at A B
  --> A : (1 * sn y (nn z) + 0 * nn z 0) ^ 2 ≤ (1 ^ 2 + 2 * 1 * 0 * nn y 0 + 0 ^ 2) * 1
  --> B : (-nn y 0 ^ 2 / 2 * sn y (nn z) + nn y 0 * nn z 0) ^ 2 ≤ ((-nn y 0 ^ 2 / 2) ^ 2 + 2 * (-nn y 0 ^ 2 / 2) * nn y 0 * nn y 0 + nn y 0 ^ 2) * 1
  have A := le_of_sq_le_sq (b := 1) (A.trans (by simp)) (by simp)
  --> A : 1 * sn y (nn z) + 0 * nn z 0 ≤ 1
  have B := le_of_sq_le_sq (b := 0.6) (B.trans (by linarith [sq_nonneg (nn y 0^2-2/3)])) (by norm_num)
  --> B : -nn y 0 ^ 2 / 2 * sn y (nn z) + nn y 0 * nn z 0 ≤ 0.6
  simp only [vg, v, Fin.sum_univ_three, gg, cy, ct, if_pos h, sn, kr, Fin.reduceEq, ↓reduceIte] at A B ⊢
  --> A : 1 * (nn y 0 * nn z 0 + nn y 1 * nn z 1 + nn y 2 * nn z 2) + 0 * nn z 0 ≤ 1
  --> B : -nn y 0 ^ 2 / 2 * (nn y 0 * nn z 0 + nn y 1 * nn z 1 + nn y 2 * nn z 2) + nn y 0 * nn z 0 ≤ 0.6
  --> ⊢ … ≤ ((ev d.h ‖y‖ - 1 / 2 * (ev d.k ‖y‖ * nn y 0 ^ 2)) * nn y 0 + 1 * (ev d.k ‖y‖ * nn y 0)) * (-ro z ^ 2 * nn z 0) + ((ev d.h ‖y‖ - 1 / 2 * (ev d.k ‖y‖ * nn y 0 ^ 2)) * nn y 1 + 0 * (ev d.k ‖y‖ * nn y 0)) * (-ro z ^ 2 * nn z 1) + ((ev d.h ‖y‖ - 1 / 2 * (ev d.k ‖y‖ * nn y 0 ^ 2)) * nn y 2 + 0 * (ev d.k ‖y‖ * nn y 0)) * (-ro z ^ 2 * nn z 2)
  linear_combination ro z^2*ev d.h ‖y‖*A+ro z^2*ev d.k ‖y‖*B
lemma ppe (h : ‖y‖ < d.R) (n : y ≠ 0) : d.PP y p f = d.W.v ‖y‖*s3 p+2*d.XX.v ‖y‖*f*sn y p+d.YY.v ‖y‖*f^2 := by
  have r := (norm_nonneg y).trans_lt h
  --> r : 0 < ↑d.R
  have : bu (1/(d.R:ℝ)^2) y = d.U.v ‖y‖ := (max_eq_left (by rw [sub_nonneg, one_div_mul_eq_div, div_le_one (by positivity)]; gcongr)).trans (by simp [U, Ex.v, ev]; /-> ⊢ 1 - (↑d.R ^ 2)⁻¹ * ‖y‖ ^ 2 = 1 + ‖y‖ * (‖y‖ * (-1 / ↑d.R ^ 2)) -/ ring)
  have k (u w : ℝ) : ∑ k, (u*p k+w*y k*f)^2 = u^2*s3 p+2*u*w*‖y‖*f*sn y p+w^2*‖y‖^2*f^2 := by
    simp only [Fin.sum_univ_three, s3, sn, nn]
    --> ⊢ (u * p 0 + w * y.ofLp 0 * f) ^ 2 + (u * p 1 + w * y.ofLp 1 * f) ^ 2 + (u * p 2 + w * y.ofLp 2 * f) ^ 2 = u ^ 2 * (p 0 ^ 2 + p 1 ^ 2 + p 2 ^ 2) + 2 * u * w * ‖y‖ * f * (y.ofLp 0 * ro y * p 0 + y.ofLp 1 * ro y * p 1 + y.ofLp 2 * ro y * p 2) + w ^ 2 * ‖y‖ ^ 2 * f ^ 2
    linear_combination -w^2*f^2*nsq y-2*u*w*f*(y 0*p 0+y 1*p 1+y 2*p 2)*rr n
  simp only [PP, Pl, k, this, Fin.sum_univ_two, W, XX, YY, PS, E, va, vs, vm, Ex.v]; push_cast; ring
lemma OK.inn (o : d.OK a C) (h : ‖y‖ < d.R) (n : y ≠ 0) : 0 ≤ d.T y p f (Zn a)+Zn a*d.vg y y*f^2+9.6125*s3 p
    +(C-(Ge a d.R 2).v ‖y‖*(ev d.h ‖y‖+0.6*ev d.k ‖y‖)-22*(Ge a d.R 1).v ‖y‖-25/9*(Ge a d.R 2).v ‖y‖^2)*f^2 := by
  obtain ⟨b0,_,k0⟩ := o.pos h
  --> b0 : 0 ≤ Ex.v ‖y‖ d.B;  left✝ : 0 ≤ ev d.h ‖y‖;  k0 : 0 ≤ ev d.k ‖y‖
  obtain ⟨_,_,_,_,_,_,_,_,hh,hk,_⟩ := o.s
  --> left✝⁷ : 0 < d.R;  left✝⁶ : V2 d.R d.h;  left✝⁵ : V2 d.R (de d.h);  left✝⁴ : V2 d.R d.k
  --> left✝³ : V2 d.R (de d.k);  left✝² : V2 d.R d.f;  left✝¹ : V2 d.R d.g;  left✝ : V2 d.R d.m
  --> hh : d.h.headD 0 = Zn a / 2;  hk : d.k.headD 0 = Zn a
  --> right✝ : ∀ (j : Fin 2), 0 ≤ (d.P j).s ∧ 0 < (d.P j).a ∧ 0 ≤ (d.P j).κ ∧ ((d.P j).a / ((d.P j).a + 2 * (1 / d.R ^ 2) * (↑(d.P j).b + 2))) ^ 3 ≤ (d.P j).κ ^ 2
  have e : d.vg y y = -ro y^2*(ev d.h ‖y‖+ev d.k ‖y‖*nn y 0^2/2) := by
    simp only [vg, v, Fin.sum_univ_three, gg, cy, ct, if_pos h, kr, Fin.reduceEq, ↓reduceIte]
    --> ⊢ ((ev d.h ‖y‖ - 1 / 2 * (ev d.k ‖y‖ * nn y 0 ^ 2)) * nn y 0 + 1 * (ev d.k ‖y‖ * nn y 0)) * (-ro y ^ 2 * nn y 0) + ((ev d.h ‖y‖ - 1 / 2 * (ev d.k ‖y‖ * nn y 0 ^ 2)) * nn y 1 + 0 * (ev d.k ‖y‖ * nn y 0)) * (-ro y ^ 2 * nn y 1) + ((ev d.h ‖y‖ - 1 / 2 * (ev d.k ‖y‖ * nn y 0 ^ 2)) * nn y 2 + 0 * (ev d.k ‖y‖ * nn y 0)) * (-ro y ^ 2 * nn y 2) = …
    linear_combination -ro y^2*(ev d.h ‖y‖-ev d.k ‖y‖*nn y 0^2/2)*n1 n
  have z := sub_nonneg.2 (z1 y)
  --> z : 0 ≤ 1 - nn y 0 ^ 2
  have t0 : 0 ≤ s3 p-sn y p^2 := by linarith [csn n 1 0 p]
  have t1 : (p 0-nn y 0*sn y p)^2 ≤ (1-nn y 0^2)*(s3 p-sn y p^2) := by
    have := n1 n
    --> this : nn y 0 ^ 2 + nn y 1 ^ 2 + nn y 2 ^ 2 = 1
    have := csn n (-nn y 0) 1 fun k => p k-nn y k*sn y p
    --> this : ((-nn y 0 * sn y fun k => p k - nn y k * sn y p) + 1 * (p 0 - nn y 0 * sn y p)) ^ 2 ≤ ((-nn y 0) ^ 2 + 2 * -nn y 0 * 1 * nn y 0 + 1 ^ 2) * s3 fun k => p k - nn y k * sn y p
    refine le_trans (le_of_eq ?_) (this.trans_eq ?_) <;> clear this <;> simp only [sn, s3] <;> grind only
  have t2 : 0 ≤ s3 p-sn y p^2-4*(nn y 0*(p 0-nn y 0*sn y p))^2 := by
    linear_combination 4*nn y 0^2*t1+(2*nn y 0^2-1)^2*t0
  have m0 := o.m0 _ (norm_nonneg y) h (sn y p) (nn y 0*(p 0-nn y 0*sn y p)*ro y) (f*ro y)
  --> m0 : 0 ≤ qf (fun i => Ex.v ‖y‖ (d.M a C 0 i)) (sn y p) (nn y 0 * (p 0 - nn y 0 * sn y p) * ro y) (f * ro y)
  have m1 := o.m1 _ (norm_nonneg y) h (sn y p) (nn y 0*(p 0-nn y 0*sn y p)*ro y) (f*ro y)
  --> m1 : 0 ≤ qf (fun i => Ex.v ‖y‖ (d.M a C 1 i)) (sn y p) (nn y 0 * (p 0 - nn y 0 * sn y p) * ro y) (f * ro y)
  have := add_nonneg (add_nonneg (mul_nonneg z m0) (mul_nonneg (sq_nonneg (nn y 0)) m1)) (mul_nonneg (ro0 y) (add_nonneg (mul_nonneg b0 t2)
    (mul_nonneg k0 (add_nonneg (div_nonneg (sub_nonneg.2 t1) zero_le_two) (mul_nonneg (mul_nonneg z (sq_nonneg (p 0-nn y 0*sn y p))) (show 0 ≤ (3/2:ℝ) by norm_num))))))
  refine this.trans_eq ?_
  simp only [T, e, ppe p f h n, Kv, Dd, Fl, wd, cy, ct, if_pos h, qf, M, B, Matrix.cons_val, va, vs, vm, Ex.v, ro]
  rw [evt d.h, evt d.k, hh, hk]
  have : ‖y‖ ≠ 0 := by simpa
  push_cast; field_simp; ring
end Dat
lemma Zn0 (a) : (0:ℝ) ≤ Zn a := by fin_cases a <;> simp [Zn]
lemma Dn0 (a b) : (Dn a b:ℝ) ≤ ‖Rn a-Rn b‖ := by
  refine le_of_sq_le_sq ?_ (norm_nonneg _)
  --> ⊢ ↑(Dn a b) ^ 2 ≤ ‖Rn a - Rn b‖ ^ 2
  rw [nsq]; /-> ⊢ ↑(Dn a b) ^ 2 ≤ (Rn a - Rn b).ofLp 0 ^ 2 + (Rn a - Rn b).ofLp 1 ^ 2 + (Rn a - Rn b).ofLp 2 ^ 2 -/ fin_cases a <;> fin_cases b <;> simp [Dn, Rn] <;> norm_num
def Geo (d : Fin 6 → Dat) (C : ℚ) := (∀ a b, b ≠ a → (d a).R+(d b).R ≤ Dn a b) ∧ 22*∑ a, Zn a/(d a).R+(∑ a, Zn a/(d a).R^2)^2/27 ≤ C
variable {d : Fin 6 → Dat} {C : ℚ}
lemma one (o : ∀ a, (d a).OK a C) (g : Geo d C) (y : Space) (n : ∀ a, y-Rn a ≠ 0) (p f) :
    0 ≤ ∑ a, (d a).T (y-Rn a) p f (Zn a)+(∑ a, ∑ b, (Zn b:ℝ)*(d a).vg (y-Rn a) (y-Rn b))*f^2+9.7325*s3 p+C*f^2 := by
  have p0 : 0 ≤ s3 p := by unfold s3; /-> ⊢ 0 ≤ p 0 ^ 2 + p 1 ^ 2 + p 2 ^ 2 -/ positivity
  obtain ⟨t,t0,ht⟩ : ∃ t : ℝ, 0 ≤ t ∧ t^2 = 4/3*s3 p := ⟨_, Real.sqrt_nonneg _, Real.sq_sqrt (by positivity)⟩
  have R0 (a) : (0:ℝ) < (d a).R := by exact_mod_cast (o a).s.1
  have out (b) (h : (d b).R ≤ ‖y-Rn b‖) (u : ℝ) (hu : ro (y-Rn b) ≤ u) : -(t*|f|)*(Zn b*u^2)-22*f^2*(Zn b*u) ≤ (d b).T (y-Rn b) p f (Zn b) := by
    rw [(o b).s.out p f h]
    --> ⊢ … ≤ -↑(Zn b) * (f * wd (y - Rn b) p + 22 * ro (y - Rn b) * f ^ 2)
    have w : f*wd (y-Rn b) p ≤ t*|f| *ro (y-Rn b)^2 := by
      refine le_of_sq_le_sq ?_ (by positivity)
      --> ⊢ (f * wd (y - Rn b) p) ^ 2 ≤ (t * |f| * ro (y - Rn b) ^ 2) ^ 2
      simp only [mul_pow, ht, sq_abs, wd]
      --> ⊢ f ^ 2 * (((3 * nn (y - Rn b) 0 ^ 2 - 1) * sn (y - Rn b) p - 2 * nn (y - Rn b) 0 * p 0) ^ 2 * (ro (y - Rn b) ^ 2) ^ 2) ≤ 4 / 3 * s3 p * f ^ 2 * (ro (y - Rn b) ^ 2) ^ 2
      linear_combination f^2*ro (y-Rn b)^4*(csn (n b) (3*nn (y-Rn b) 0^2-1) (-2*nn (y-Rn b) 0) p+3*(nn (y-Rn b) 0^2-1/3)^2*p0)
    have := Zn0 b
    --> this : 0 ≤ ↑(Zn b)
    linear_combination (Zn b:ℝ)*(w+t*|f| *pow_le_pow_left₀ (ro0 _) hu 2+22*f^2*hu)
  obtain ⟨g1,g2⟩ := g
  --> g1 : ∀ (a b : Fin 6), b ≠ a → (d a).R + (d b).R ≤ Dn a b
  --> g2 : 22 * ∑ a, Zn a / (d a).R + (∑ a, Zn a / (d a).R ^ 2) ^ 2 / 27 ≤ C
  by_cases! h : ∀ a, (d a).R ≤ ‖y-Rn a‖
  --> h : ∀ (a : Fin 6), ↑(d a).R ≤ ‖y - Rn a‖
  · have := Finset.sum_le_sum (s := .univ) fun b _ => out b (h b) _ (inv_anti₀ (R0 b) (h b))
    --> this : ∑ i, (-(t * |f|) * (↑(Zn i) * (↑(d i).R)⁻¹ ^ 2) - 22 * f ^ 2 * (↑(Zn i) * (↑(d i).R)⁻¹)) ≤ ∑ i, (d i).T (y - Rn i) p f ↑(Zn i)
    simp only [Finset.sum_sub_distrib, ← Finset.mul_sum, inv_pow, ← div_eq_mul_inv] at this
    --> this : -(t * |f|) * ∑ i, ↑(Zn i) / ↑(d i).R ^ 2 - 22 * f ^ 2 * ∑ i, ↑(Zn i) / ↑(d i).R ≤ ∑ i, (d i).T (y - Rn i) p f ↑(Zn i)
    simp only [Dat.vg0 (h _), mul_zero, Finset.sum_const_zero]
    --> ⊢ 0 ≤ ∑ a, (d a).T (y - Rn a) p f ↑(Zn a) + 0 * f ^ 2 + 9.7325 * s3 p + ↑C * f ^ 2
    rify at g2
    --> g2 : 22 * ∑ x, ↑(Zn x) / ↑(d x).R + (∑ x, ↑(Zn x) / ↑(d x).R ^ 2) ^ 2 / 27 ≤ ↑C
    generalize ∑ a, (Zn a:ℝ)/((d a).R:ℝ)^2 = G at *
    --> G : ℝ
    --> this : -(t * |f|) * G - 22 * f ^ 2 * ∑ i, ↑(Zn i) / ↑(d i).R ≤ ∑ i, (d i).T (y - Rn i) p f ↑(Zn i)
    --> g2 : 22 * ∑ x, ↑(Zn x) / ↑(d x).R + G ^ 2 / 27 ≤ ↑C
    linear_combination this+f^2*g2+sq_nonneg (G*|f| -27/2*t)/27+G^2/27*sq_abs f+27/4*ht+0.7325*p0
  --> h : ∃ a, ‖y - Rn a‖ < ↑(d a).R
  obtain ⟨a,h⟩ := h
  --> a : Fin 6;  h : ‖y - Rn a‖ < ↑(d a).R
  have g3 (b) (e : b ≠ a) : ((d a).R:ℝ)+(d b).R ≤ Dn a b := by exact_mod_cast g1 a b e
  have ds (b) : Dn a b-‖y-Rn a‖ ≤ ‖y-Rn b‖ := by linarith [Dn0 a b, norm_sub_le_norm_sub_add_norm_sub (Rn a) y (Rn b), norm_sub_rev y (Rn a)]
  have ob (b) (e : b ≠ a) : (d b).R ≤ ‖y-Rn b‖ := by linarith [ds b, g3 b e]
  rw [Fintype.sum_eq_single (f := fun a => ∑ b, (Zn b:ℝ)*(d a).vg (y-Rn a) (y-Rn b)) a fun b e => by simp [Dat.vg0 (ob b e)]]
  --> ⊢ 0 ≤ ∑ a, (d a).T (y - Rn a) p f ↑(Zn a) + (∑ b, …) * f ^ 2 + 9.7325 * s3 p + ↑C * f ^ 2
  have I := (o a).inn p f h (n a)
  --> I : 0 ≤ (d a).T (y - Rn a) p f ↑(Zn a) + ↑(Zn a) * (d a).vg (y - Rn a) (y - Rn a) * f ^ 2 + 9.6125 * s3 p + (↑C - Ex.v ‖y - Rn a‖ (Ge a (d a).R 2) * (ev (d a).h ‖y - Rn a‖ + 0.6 * ev (d a).k ‖y - Rn a‖) - 22 * Ex.v ‖y - Rn a‖ (Ge a (d a).R 1) - 25 / 9 * Ex.v ‖y - Rn a‖ (Ge a (d a).R 2) ^ 2) * f ^ 2
  have vb (b) := (o a).vb h (n a) (n b)
  --> vb : ∀ (b : Fin 6), -(ev (d a).h ‖y - Rn a‖ + 0.6 * ev (d a).k ‖y - Rn a‖) * ro (y - Rn b) ^ 2 ≤ (d a).vg (y - Rn a) (y - Rn b)
  obtain ⟨_,h0,k0⟩ := (o a).pos h
  --> left✝ : 0 ≤ Ex.v ‖y - Rn a‖ (d a).B;  h0 : 0 ≤ ev (d a).h ‖y - Rn a‖;  k0 : 0 ≤ ev (d a).k ‖y - Rn a‖
  have r0 := norm_nonneg (y-Rn a)
  --> r0 : 0 ≤ ‖y - Rn a‖
  generalize ‖y-Rn a‖ = r at *
  --> r : ℝ;  h : r < ↑(d a).R;  ds : ∀ (b : Fin 6), ↑(Dn a b) - r ≤ ‖y - Rn b‖
  --> I : 0 ≤ … + (↑C - Ex.v r (Ge a (d a).R 2) * (ev (d a).h r + 0.6 * ev (d a).k r) - 22 * Ex.v r (Ge a (d a).R 1) - 25 / 9 * Ex.v r (Ge a (d a).R 2) ^ 2) * f ^ 2
  --> vb : ∀ (b : Fin 6), -(ev (d a).h r + 0.6 * ev (d a).k r) * ro (y - Rn b) ^ 2 ≤ (d a).vg (y - Rn a) (y - Rn b)
  --> left✝ : 0 ≤ Ex.v r (d a).B;  h0 : 0 ≤ ev (d a).h r;  k0 : 0 ≤ ev (d a).k r;  r0 : 0 ≤ r
  have ub (b) (e : b ≠ a) : ro (y-Rn b) ≤ (ue (Dn a b) (d a).R).v r := by
    have u1 : 0 < (Dn a b:ℝ)-(d a).R := by linarith [g3 b e, R0 b]
    have u2 : 0 < (Dn a b:ℝ)-r := by linarith
    have u3 : 0 < (Dn a b:ℝ) := by linarith
    refine (inv_anti₀ u2 (ds b)).trans (sub_nonneg.1 ?_)
    --> ⊢ 0 ≤ Ex.v r (ue (Dn a b) (d a).R) - (↑(Dn a b) - r)⁻¹
    refine (show 0 ≤ r^5/(Dn a b:ℝ)^5*((d a).R-r)/(Dn a b-r)/(Dn a b-(d a).R) by have := sub_pos.2 h; positivity).trans_eq ?_
    --> ⊢ r ^ 5 / ↑(Dn a b) ^ 5 * (↑(d a).R - r) / (↑(Dn a b) - r) / (↑(Dn a b) - ↑(d a).R) = …
    simp only [ue, Ex.v, ev]; push_cast; field_simp; /-> ⊢ r ^ 5 * (↑(d a).R - r) = (↑(Dn a b) - r) * (↑(Dn a b) ^ 4 * (↑(Dn a b) - ↑(d a).R) + r * (↑(Dn a b) ^ 3 * (↑(Dn a b) - ↑(d a).R) + r * (↑(Dn a b) ^ 2 * (↑(Dn a b) - ↑(d a).R) + r * (↑(Dn a b) * (↑(Dn a b) - ↑(d a).R) + r * (↑(Dn a b) - ↑(d a).R + r * (1 + r * ↑(Dn a b) ^ 5 * (↑(Dn a b) - ↑(d a).R) * 0)))))) - ↑(Dn a b) ^ 5 * (↑(Dn a b) - ↑(d a).R) -/ ring
  have ge (k) : (Ge a (d a).R k).v r = ∑ b ∈ Finset.univ.erase a, (Zn b:ℝ)*(ue (Dn a b) (d a).R).v r^k := by
    rw [← Finset.filter_ne', Finset.sum_filter]
    --> ⊢ Ex.v r (Ge a (d a).R k) = ∑ a_1, if a_1 ≠ a then ↑(Zn a_1) * Ex.v r (ue (Dn a a_1) (d a).R) ^ k else 0
    simp only [Ge, s6, va, apply_ite (Ex.v r), vm, Ex.v, Fin.sum_univ_six, ite_not, Rat.cast_zero]
  have A := Finset.sum_le_sum (s := .erase .univ a) fun b e => out b (ob b (Finset.ne_of_mem_erase e)) _ ((ub b (Finset.ne_of_mem_erase e)))
  --> A : ∑ i ∈ Finset.univ.erase a, (-(t * |f|) * (↑(Zn i) * Ex.v r (ue (Dn a i) (d a).R) ^ 2) - 22 * f ^ 2 * (↑(Zn i) * Ex.v r (ue (Dn a i) (d a).R))) ≤ ∑ i ∈ Finset.univ.erase a, (d i).T (y - Rn i) p f ↑(Zn i)
  have B : -(ev (d a).h r+0.6*ev (d a).k r)*(Ge a (d a).R 2).v r ≤ ∑ b ∈ Finset.univ.erase a, (Zn b:ℝ)*(d a).vg (y-Rn a) (y-Rn b) := by
    rw [ge, Finset.mul_sum]; refine Finset.sum_le_sum fun b e => ?_
    --> b : Fin 6;  e : b ∈ Finset.univ.erase a  ⊢ … * (↑(Zn b) * Ex.v r (ue (Dn a b) (d a).R) ^ 2) ≤ …
    have := Zn0 b
    --> this : 0 ≤ ↑(Zn b)
    linear_combination (Zn b:ℝ)*(vb b+(ev (d a).h r+0.6*ev (d a).k r)*pow_le_pow_left₀ (ro0 _) (ub b (Finset.ne_of_mem_erase e)) 2)
  have g1 := ge 1; simp only [pow_one] at g1
  --> g1 : Ex.v r (Ge a (d a).R 1) = ∑ x ∈ Finset.univ.erase a, ↑(Zn x) * Ex.v r (ue (Dn a x) (d a).R)
  rw [Finset.sum_sub_distrib, ← Finset.mul_sum, ← Finset.mul_sum, ← ge, ← g1] at A
  --> A : -(t * |f|) * Ex.v r (Ge a (d a).R 2) - 22 * f ^ 2 * Ex.v r (Ge a (d a).R 1) ≤ …
  rw [Finset.sum_erase_eq_sub (Finset.mem_univ a)] at A B
  --> A : … ≤ ∑ x, (d x).T (y - Rn x) p f ↑(Zn x) - (d a).T (y - Rn a) p f ↑(Zn a)
  --> B : … ≤ ∑ x, ↑(Zn x) * (d a).vg (y - Rn a) (y - Rn x) - ↑(Zn a) * (d a).vg (y - Rn a) (y - Rn a)
  generalize (Ge a (d a).R 2).v r = G at *
  --> G : ℝ
  --> I : 0 ≤ … + (↑C - G * (ev (d a).h r + 0.6 * ev (d a).k r) - 22 * Ex.v r (Ge a (d a).R 1) - 25 / 9 * G ^ 2) * f ^ 2
  --> A : -(t * |f|) * G - … ≤ …
  --> B : -(ev (d a).h r + 0.6 * ev (d a).k r) * G ≤ ∑ x, ↑(Zn x) * (d a).vg (y - Rn a) (y - Rn x) - ↑(Zn a) * (d a).vg (y - Rn a) (y - Rn a)
  linear_combination I+A+f^2*B+sq_nonneg (5/3*G*|f| -0.3*t)+25/9*G^2*sq_abs f+0.09*ht
lemma mono (o : ∀ a, (d a).OK a C) (g : Geo d C) (y z : Space) (e : y-z ≠ 0) (n : ∀ a (t : ℝ), z+t•(y-z)-Rn a ≠ 0) :
    ∑ a, (d a).vg (y-Rn a) (y-z)+∑ a, (d a).vg (z-Rn a) (z-y) ≤ 10*ro (y-z) := by
  simp only [Dat.vg, ggs z y]
  --> ⊢ ∑ a, ∑ l, (d a).v (y - Rn a) l * gg (y - z) l + ∑ a, ∑ x, (d a).v (z - Rn a) x * -gg (y - z) x ≤ 10 * ro (y - z)
  obtain ⟨w,rfl⟩ : ∃ w, y = z+w := ⟨y-z, by simp⟩
  --> ⊢ ∑ a, ∑ l, (d a).v (z + w - Rn a) l * gg (z + w - z) l + ∑ a, ∑ x, (d a).v (z - Rn a) x * -gg (z + w - z) x ≤ 10 * ro (z + w - z)
  simp only [add_sub_cancel_left] at *
  --> e : w ≠ 0;  n : ∀ (a : Fin 6) (t : ℝ), z + t • w - Rn a ≠ 0
  --> ⊢ ∑ x, ∑ x_1, (d x).v (z + w - Rn x) x_1 * gg w x_1 + ∑ x, ∑ x_1, (d x).v (z - Rn x) x_1 * -gg w x_1 ≤ 10 * ro w
  have D (t : ℝ) := (LD.sum (s := .univ) fun a => LD.lift (v := w) (x := z+t•w) (fun y => y-Rn a)
    ((LD.sum (s := .univ) fun l => ((o a).s.lv (n a t) w l).cm (w l)).cg (b := (d a).Kv (z+t•w-Rn a) w) (by simp only [Fin.sum_univ_three, Dat.vd, Dat.v0, Dat.v1, Dat.Kv, sn, s3, kr, Fin.reduceEq, ↓reduceIte]; ring) fun _ => rfl) (by intro s; abel)).at
  --> D : ∀ (t : ℝ), HasDerivAt (fun t => ∑ i, ∑ i_1, w.ofLp i_1 * (d i).v (z + t • w - Rn i) i_1) (∑ i, (d i).Kv (z + t • w - Rn i) w.ofLp) t
  have := mul_sub_le_image_sub_of_le_deriv (C := -10*‖w‖^2) (fun t => (D t).differentiableAt) (fun t => by
    --> t : ℝ  ⊢ -10 * ‖w‖ ^ 2 ≤ deriv (fun t => ∑ i, ∑ i_1, w.ofLp i_1 * (d i).v (z + t • w - Rn i) i_1) t
    rw [(D t).deriv]
    --> ⊢ -10 * ‖w‖ ^ 2 ≤ ∑ i, (d i).Kv (z + t • w - Rn i) w.ofLp
    have A := one o g _ (n · t) w 0
    --> A : 0 ≤ ∑ a, (d a).T (z + t • w - Rn a) w.ofLp 0 ↑(Zn a) + (∑ a, ∑ b, ↑(Zn b) * (d a).vg (z + t • w - Rn a) (z + t • w - Rn b)) * 0 ^ 2 + 9.7325 * s3 w.ofLp + ↑C * 0 ^ 2
    have B : ∑ a, (d a).T (z+t•w-Rn a) w 0 (Zn a) ≤ ∑ a, (d a).Kv (z+t•w-Rn a) w := Finset.sum_le_sum fun a _ => by
      --> a : Fin 6;  x✝ : a ∈ Finset.univ
      --> ⊢ (d a).T (z + t • w - Rn a) w.ofLp 0 ↑(Zn a) ≤ (d a).Kv (z + t • w - Rn a) w.ofLp
      simp [Dat.T, Dat.Fl]
      --> ⊢ 0 ≤ (d a).PP (z + t • w - Rn a) w.ofLp 0
      refine Finset.sum_nonneg fun j _ => mul_nonneg (by exact_mod_cast ((o a).s.2.2.2.2.2.2.2.2.2.2 j).1) ?_
      --> j : Fin 2;  x✝ : j ∈ Finset.univ
      --> ⊢ 0 ≤ Pl (↑((d a).P j).a) (1 / ↑(d a).R ^ 2) ((d a).P j).b (z + t • w - Rn a) 0 w.ofLp
      simp [Pl]; /-> ⊢ 0 ≤ ∑ x, (bu (↑(d a).R ^ 2)⁻¹ (z + t • w - Rn a) ^ (((d a).P j).b + 2) * w.ofLp x) ^ 2 -/ positivity
    rw [s3, ← nsq] at A; linarith [sq_nonneg ‖w‖]) zero_le_one
  --> this : -10 * ‖w‖ ^ 2 * (1 - 0) ≤ ∑ i, ∑ i_1, w.ofLp i_1 * (d i).v (z + 1 • w - Rn i) i_1 - ∑ i, ∑ i_1, w.ofLp i_1 * (d i).v (z + 0 • w - Rn i) i_1
  simp only [one_smul, zero_smul, add_zero, Fin.sum_univ_six, Fin.sum_univ_three, gg, nn] at this ⊢
  have r := ro0 w
  --> r : 0 ≤ ro w  ⊢ (long)
  linear_combination ro w^3*this+10*ro w*(‖w‖*ro w+1)*rr e
lemma aeS : ∀ᵐ x : X, ∀ i j, i ≠ j → ∀ a (t : ℝ), x j+t•(x i-x j)-Rn a ≠ 0 := by
  refine ae_all_iff.2 fun i => ae_all_iff.2 fun j => ae_all_iff.2 fun h => ae_all_iff.2 fun a => ?_
  --> i j : Fin 11;  h : i ≠ j;  a : Fin 6
  --> ⊢ ∀ᵐ (a_1 : X), ∀ (t : ℝ), a_1 j + t • (a_1 i - a_1 j) - Rn a ≠ 0
  filter_upwards [ae1 j 1 (Rn a 1), aeNe (ee i 0) (fun x => (x i 0-Rn a 0)*(x j 1-Rn a 1)-(x i 1-Rn a 1)*(x j 0-Rn a 0)) (fun x => x j 1-Rn a 1) (by fun_prop) (by fun_prop) (by intros; simp [ee_ap, kr, h.symm]; ring)] with x u v t e
  --> x : X;  u : (x j).ofLp 1 - (Rn a).ofLp 1 ≠ 0
  --> v : (x j).ofLp 1 - (Rn a).ofLp 1 ≠ 0 → ((x i).ofLp 0 - (Rn a).ofLp 0) * ((x j).ofLp 1 - (Rn a).ofLp 1) - ((x i).ofLp 1 - (Rn a).ofLp 1) * ((x j).ofLp 0 - (Rn a).ofLp 0) ≠ 0
  --> t : ℝ;  e : x j + t • (x i - x j) - Rn a = 0  ⊢ False
  apply v u; rw [← sub_eq_zero.1 e]; simp; /-> ⊢ -(((x i).ofLp 0 - ((x j).ofLp 0 + t * ((x i).ofLp 0 - (x j).ofLp 0))) * (t * ((x i).ofLp 1 - (x j).ofLp 1))) + ((x i).ofLp 1 - ((x j).ofLp 1 + t * ((x i).ofLp 1 - (x j).ofLp 1))) * (t * ((x i).ofLp 0 - (x j).ofLp 0)) = 0 -/ ring
lemma core (o : ∀ a, (d a).OK a C) (g : Geo d C) {f} (p : PT f) (M : ℝ) (hM : 11*(C+0.05)+∑ a, ((d a).K:ℝ) ≤ M) :
    Q2 si co f+Q2 co (-si) f+0 ≤ ∑ i, ∑ a, ip (H f) ((d a).Dv i a f)+22*Q f f+M*ns f := by
  choose v u w using fun a => (o a).s.pp p
  --> v : Fin 6 → ℝ
  --> u : ∀ (a : Fin 6), Has (fun x => ∑ i, (d a).PP (x i - Rn a) (fun k => pd i k f x) (f x)) (v a)
  --> w : ∀ (a : Fin 6), -(↑(d a).K * ns f) ≤ v a
  have A := Has.sum fun i => Has.sum fun a => ((o a).s.hy p.t i).add ((o a).s.fl p.t i)
  --> A : Has (fun x => ∑ i, ∑ i_1, (((d i_1).Kv (x i - Rn i_1) fun k => pd i k f x) + ((d i_1).Dd (x i - Rn i_1) fun k => pd i k f x) * f x / 2 - (∑ l, (d i_1).v (x i - Rn i_1) l * dU i l x) * f x ^ 2 + (d i_1).Fl (x i - Rn i_1) (fun k => pd i k f x) (f x))) (∑ i, ∑ i_1, (ip (H f) ((d i_1).Dv i i_1 f) + 0))
  have B := (Has.sum u).cg (fun x => Finset.sum_comm) rfl
  --> B : Has (fun x => ∑ y, ∑ x_1, (d x_1).PP (x y - Rn x_1) (fun k => pd y k f x) (f x)) (∑ i, v i)
  have k := (third p.t).lae (((A.sub B).add (p.t.hQ2.mul 22)).add (p.t.l2.sq.mul (11*(C+0.05)-22*E0))) (by
    filter_upwards [aeO, aeS] with x om s
    --> x : X;  om : Om x
    --> s : ∀ (i j : Fin 11), i ≠ j → ∀ (a : Fin 6) (t : ℝ), x j + t • (x i - x j) - Rn a ≠ 0  ⊢ (long)
    have P (i j) : ∑ a, (d a).vg (x i-Rn a) (x i-x j)+∑ a, (d a).vg (x j-Rn a) (x j-x i)+E2 i j x ≤ 22*ro (x i-x j) := by
      have := E2le i j x
      --> this : E2 i j x ≤ 2 * ro (x i - x j)
      by_cases h : i = j
      --> h : i = j
      · simpa [h, Dat.vg, gg, ro] using this
      --> h : ¬i = j
      linarith [mono o g _ _ (om.2 i j h) (s i j h), ro0 (x i-x j)]
    have P := Finset.sum_le_sum (s := .univ) fun i _ => Finset.sum_le_sum (s := .univ) fun j _ => P i j
    --> P : ∑ i, ∑ i_1, (∑ a, (d a).vg (x i - Rn a) (x i - x i_1) + ∑ a, (d a).vg (x i_1 - Rn a) (x i_1 - x i) + E2 i i_1 x) ≤ ∑ i, ∑ i_1, 22 * ro (x i - x i_1)
    --> ⊢ (long)
    simp only [Finset.sum_add_distrib] at P
    --> P : ∑ x_1, ∑ x_2, ∑ a, (d a).vg (x x_1 - Rn a) (x x_1 - x x_2) + ∑ x_1, ∑ x_2, ∑ a, (d a).vg (x x_2 - Rn a) (x x_2 - x x_1) + ∑ x_1, ∑ x_2, E2 x_1 x_2 x ≤ ∑ i, ∑ i_1, 22 * ro (x i - x i_1)
    --> ⊢ (long)
    rw [Finset.sum_comm (f := fun i j => ∑ a, (d a).vg (x j-Rn a) (x j-x i))] at P
    --> P : … + ∑ y, ∑ x_1, ∑ a, (d a).vg (x y - Rn a) (x y - x x_1) + ∑ x_1, ∑ x_2, E2 x_1 x_2 x ≤ ∑ i, ∑ i_1, 22 * ro (x i - x i_1)
    --> ⊢ (long)
    rw [show 11*((C:ℝ)+0.05) = ∑ i : Fin 11, ((C:ℝ)+0.05) by simp; /-> ⊢ 11 * (↑C + 5e-2) = 11 * ↑C + 11 * 5e-2 -/ ring]
    have O := Finset.sum_le_sum (s := .univ) fun i _ => show
        (3*qq^2*pd i 0 f x^2+qq^4/4*f x^2+(∑ j, E2 i j x)*(f x*f x/2)+∑ b, (Zn b:ℝ)*(f x*wd (x i-Rn b) fun k => pd i k f x)) ≤
        ∑ a, ((d a).Kv (x i-Rn a) (fun k => pd i k f x)+(d a).Dd (x i-Rn a) (fun k => pd i k f x)*f x/2-(∑ l, (d a).v (x i-Rn a) l*dU i l x)*f x^2+(d a).Fl (x i-Rn a) (fun k => pd i k f x) (f x))
        -∑ a, (d a).PP (x i-Rn a) (fun k => pd i k f x) (f x)+11*∑ k, pd i k f x^2+f x^2*(22*∑ a, (-(Zn a:ℝ))*ro (x i-Rn a)+(C+0.05)+∑ j, ∑ a, (d a).vg (x i-Rn a) (x i-x j)+1/2*∑ j, E2 i j x) by
      have := one o g (x i) (om.1 i) (fun k => pd i k f x) (f x)
      --> this : 0 ≤ (∑ a, (d a).T (x i - Rn a) (fun k => pd i k f x) (f x) ↑(Zn a) + (∑ a, ∑ b, ↑(Zn b) * (d a).vg (x i - Rn a) (x i - Rn b)) * f x ^ 2 + 9.7325 * s3 fun k => pd i k f x) + ↑C * f x ^ 2
      simp only [Dat.T, Dat.vg, dU, Fin.sum_univ_six, Fin.sum_univ_three, s3, qq, Finset.sum_add_distrib, ← Finset.mul_sum] at this ⊢
      linarith [sq_nonneg (f x), sq_nonneg (pd i 1 f x), sq_nonneg (pd i 2 f x)]
    refine O.trans ?_
    simp only [U, Vc, Finset.sum_add_distrib, Finset.sum_sub_distrib, ← Finset.mul_sum] at P ⊢
    --> P : … + ∑ x_1, ∑ x_2, ∑ a, (d a).vg (x x_1 - Rn a) (x x_1 - x x_2) + ∑ x_1, ∑ x_2, E2 x_1 x_2 x ≤ 22 * ∑ i, ∑ i_1, ro (x i - x i_1)
    --> ⊢ (long)
    linear_combination f x^2/2*P)
  --> k : Q2 si co f + Q2 co (-si) f ≤ ∑ i, ∑ i_1, (ip (H f) ((d i_1).Dv i i_1 f) + 0) - ∑ i, v i + 22 * Q f f + (11 * (↑C + 5e-2) - 22 * E0) * ns f
  have W := Finset.sum_le_sum (s := .univ) fun a _ => w a
  --> W : ∑ i, -(↑(d i).K * ns f) ≤ ∑ i, v i
  simp only [add_zero, Finset.sum_neg_distrib, ← Finset.sum_mul] at k W
  --> k : Q2 si co f + Q2 co (-si) f ≤ ∑ x, ∑ x_1, ip (H f) ((d x_1).Dv x x_1 f) - ∑ i, v i + 22 * Q f f + (11 * (↑C + 5e-2) - 22 * E0) * ns f
  --> W : -((∑ i, ↑(d i).K) * ns f) ≤ ∑ i, v i
  linarith [mul_le_mul_of_nonneg_right hM (ns0 f), mul_nonneg E00 (ns0 f)]
end
section
abbrev Sq := ℕ → X → ℝ
def Bd (f : Sq) := ∃ C, ∀ n, L2 (f n) ∧ ns (f n) ≤ C
def Zr (f : Sq) := (∀ n, L2 (f n)) ∧ Tendsto (fun n => ns (f n)) atTop (𝓝 0)
variable {f g : Sq} {F : X → ℝ} {a u : ℝ → ℝ}
lemma Bd.add : Bd f → Bd g → Bd fun n x => f n x+g n x := fun ⟨C,p⟩ ⟨D,q⟩ =>
  ⟨2*C+2*D, fun n => ⟨(p n).1.add (q n).1, by linarith [(p n).1.tri (q n).1, (p n).2, (q n).2]⟩⟩
lemma Bd.mul : Bd f → B0 F → Bd fun n x => F x*f n x := fun ⟨C,p⟩ b => by
  --> ⊢ Bd fun n x => F x * f n x
  obtain ⟨D,d,q⟩ := b.l2
  --> D : ℝ;  d : D ≥ 0
  --> q : ∀ (g : X → ℝ), L2 g → (L2 fun x => F x * g x) ∧ (ns fun x => F x * g x) ≤ D * ns g
  exact ⟨D*C, fun n => ⟨(q _ (p n).1).1, (q _ (p n).1).2.trans (by gcongr; /-> n : ℕ  ⊢ ns (f n) ≤ C -/ exact (p n).2)⟩⟩
lemma Bd.cm (p : Bd f) (c : ℝ) : Bd fun n x => c*f n x := p.mul (.const c)
lemma Bd.cg (p : Bd f) (h : ∀ n x, f n x = g n x) : Bd g := funext₂ h ▸ p
lemma Bd.sum {ι : Type} {s : Finset ι} {f : ι → Sq} (h : ∀ i, Bd (f i)) : Bd fun n x => ∑ i ∈ s, f i n x :=
  sumI (fun F : ℕ × X → ℝ => Bd fun n x => F (n,x)) ⟨0, fun _ => ⟨Ts.zero.l2, by simp [ns, ip]⟩⟩ Bd.add (f := fun i z => f i z.1 z.2) h
lemma Zr.bd (p : Zr f) : Bd f := let ⟨C,h⟩ := p.2.bddAbove_range; ⟨C, fun n => ⟨p.1 n, h ⟨n,rfl⟩⟩⟩
lemma Zr.ip (p : Zr f) (q : Bd g) : Tendsto (fun n => ip (f n) (g n)) atTop (𝓝 0) := by
  obtain ⟨C,q⟩ := q
  --> C : ℝ;  q : ∀ (n : ℕ), L2 (g n) ∧ ns (g n) ≤ C
  exact squeeze_zero_norm (a := fun n => √(ns (f n)*C)) (fun n => Real.abs_le_sqrt (((p.1 n).cs (q n).1).trans (mul_le_mul_of_nonneg_left (q n).2 (ns0 _)))) (by simpa using (p.2.mul_const C).sqrt)
lemma Zr.mul (p : Zr f) (b : B0 F) : Zr fun n x => F x*f n x := by
  obtain ⟨D,d,q⟩ := b.l2
  --> D : ℝ;  d : D ≥ 0
  --> q : ∀ (g : X → ℝ), L2 g → (L2 fun x => F x * g x) ∧ (ns fun x => F x * g x) ≤ D * ns g
  exact ⟨fun n => (q _ (p.1 n)).1, squeeze_zero (fun _ => ns0 _) (fun n => (q _ (p.1 n)).2) (by simpa using p.2.const_mul D)⟩
lemma Kin2 (f i k) : ns (pd i k f) ≤ Kin f := (Finset.single_le_sum (f := fun k => ns (pd i k f)) (fun _ _ => ns0 _) (Finset.mem_univ k)).trans (Kin1 f i)
lemma ell (p : Ts F) (i k j l) : ns (pd j l (pd i k F)) ≤ 4*ns (TT F) := by
  have A (i k j l) : Has (fun x => pd i k (pd i k F) x*pd j l (pd j l F) x) (ns (pd j l (pd i k F))) := by
    have q := p.d (ee i k)
    --> q : Ts (dd (ee i k) F)
    refine (((q.d (ee j l)).l2.sq.add (q.ib ((p.d (ee j l)).d (ee j l)) i k)).sub (q.ib (q.d (ee j l)) j l)).cg fun x => ?_
    --> x : X
    --> ⊢ dd (ee j l) (dd (ee i k) F) x ^ 2 + (pd i k (dd (ee i k) F) x * dd (ee j l) (dd (ee j l) F) x + dd (ee i k) F x * pd i k (dd (ee j l) (dd (ee j l) F)) x) - (pd j l (dd (ee i k) F) x * dd (ee j l) (dd (ee i k) F) x + dd (ee i k) F x * pd j l (dd (ee j l) (dd (ee i k) F)) x) = …
    simp only [pd]; rw [(p.d _).comm (ee i k) (ee j l), p.comm (ee i k) (ee j l)]; /-> ⊢ dd (ee j l) (dd (ee i k) F) x ^ 2 + (dd (ee i k) (dd (ee i k) F) x * dd (ee j l) (dd (ee j l) F) x + dd (ee i k) F x * dd (ee j l) (dd (ee j l) (dd (ee i k) F)) x) - (dd (ee j l) (dd (ee i k) F) x * dd (ee j l) (dd (ee i k) F) x + dd (ee i k) F x * dd (ee j l) (dd (ee j l) (dd (ee i k) F)) x) = dd (ee i k) (dd (ee i k) F) x * dd (ee j l) (dd (ee j l) F) x -/ ring
  rw [(p.T.l2.sq.mul 4).eq (Has.sum fun i => .sum fun k => .sum fun j => .sum (A i k j)) fun x => by simp only [TT, ← Finset.mul_sum, ← Finset.sum_mul]; /-> x : X  ⊢ 4 * (-1 / 2 * ∑ i, ∑ k, pd i k (pd i k F) x) ^ 2 = (∑ i, ∑ i_1, pd i i_1 (pd i i_1 F) x) * ∑ i, ∑ i_1, pd i i_1 (pd i i_1 F) x -/ ring]
  --> ⊢ ns (pd j l (pd i k F)) ≤ ∑ i, ∑ i_1, ∑ i_2, ∑ i_3, ns (pd i_2 i_3 (pd i i_1 F))
  refine (Kin2 _ j l).trans ?_
  --> ⊢ Kin (pd i k F) ≤ ∑ i, ∑ i_1, ∑ i_2, ∑ i_3, ns (pd i_2 i_3 (pd i i_1 F))
  have (g : Fin 11 → Fin 3 → ℝ) (h : ∀ i k, 0 ≤ g i k) : g i k ≤ ∑ i, ∑ k, g i k := by
    rw [← Fintype.sum_prod_type']
    --> ⊢ g i k ≤ ∑ x, g x.1 x.2
    exact Finset.single_le_sum (f := fun z : I => g z.1 z.2) (fun _ _ => h _ _) (Finset.mem_univ (i,k))
  exact this (fun i k => Kin (pd i k F)) fun _ _ => Kin0 _
structure Gd (f : Sq) : Prop where
  p : ∀ n, PT (f n)
  b : Bd f
  z : Zr fun n => H (f n)
  n : Tendsto (fun n => ns (f n)) atTop (𝓝 1)
lemma Gd.k (G : Gd f) : ∃ C, ∀ n, Kin (f n)+ns (f n) ≤ C := by
  obtain ⟨C,c⟩ := coer
  --> C : ℝ;  c : ∀ (f : X → ℝ), Ts f → Kin f ≤ 4 * Q f f + C * ns f
  obtain ⟨D,h⟩ := (((G.z.ip G.b).const_mul 4).add (G.n.const_mul (C+1))).bddAbove_range
  --> D : ℝ;  h : D ∈ upperBounds (Set.range fun x => 4 * ip (H (f x)) (f x) + (C + 1) * ns (f x))
  exact ⟨D, fun n => le_trans (by have := c _ (G.p n).t; unfold Q at this; linarith) (h ⟨n,rfl⟩)⟩
lemma Gd.b1 (G : Gd f) (b : B1 F) : Bd fun n x => F x*f n x := by
  obtain ⟨C,h⟩ := G.k; obtain ⟨D,d,q⟩ := b
  --> C : ℝ;  h : ∀ (n : ℕ), Kin (f n) + ns (f n) ≤ C;  D : ℝ;  d : D ≥ 0
  --> q : ∀ (f : X → ℝ), Ts f → (L2 fun x => F x * f x) ∧ (ns fun x => F x * f x) ≤ D * (Kin f + ns f)
  exact ⟨D*C, fun n => ⟨(q _ (G.p n).t).1, (q _ (G.p n).t).2.trans (by gcongr; /-> n : ℕ  ⊢ Kin (f n) + ns (f n) ≤ C -/ exact h n)⟩⟩
lemma Gd.d1 (G : Gd f) (i k) : Bd fun n => pd i k (f n) := let ⟨C,h⟩ := G.k
  ⟨C, fun n => ⟨((G.p n).t.d _).l2, by linarith [h n, Kin2 (f n) i k, ns0 (f n)]⟩⟩
lemma Gd.d2 (G : Gd f) (i k j l) : Bd fun n => pd j l (pd i k (f n)) := by
  obtain ⟨C,h⟩ : Bd fun n => TT (f n) := (G.z.bd.add ((G.b1 b1U).cm (-1))).cg (by unfold H; /-> ⊢ ∀ (n : ℕ) (x : X), TT (f n) x + U x * f n x + -1 * (U x * f n x) = TT (f n) x -/ rg)
  exact ⟨4*C, fun n => ⟨(((G.p n).t.d _).d _).l2, by linarith [(h n).2, ell (G.p n).t i k j l]⟩⟩
lemma Tr.bD (T : Tr a u) (p : Bd f) (q : ∀ i, Bd fun n => pd i 0 (f n)) : Bd fun n => DD a u (f n) :=
  Bd.sum fun i => ((q i).mul (T.rot.b i)).add ((p.mul (T.b i)).cm _)
lemma Gd.D (G : Gd f) (T : Tr a u) : Bd fun n => DD a u (f n) := T.bD G.b (G.d1 · 0)
lemma Gd.D2 (G : Gd f) (T : Tr a u) : Bd fun n => DD a u (DD a u (f n)) := T.bD (G.D T) fun i =>
  ((T.bD (G.d1 i 0) (G.d2 i 0 · 0)).add ((((G.d1 i 0).mul (T.b i)).cm (-qq)).add ((G.b.mul (T.rot.b i)).cm (-qq^2/2)))).cg fun n x => by
    --> ⊢ DD a u (pd i 0 (f n)) x + (-qq * (a ((x i).ofLp 0) * pd i 0 (f n) x) + -qq ^ 2 / 2 * (u ((x i).ofLp 0) * f n x)) = pd i 0 (DD a u (f n)) x
    rw [T.dD (G.p n).t]; simp only [CC, kr, if_true]; /-> ⊢ … = DD a u (pd i 0 (f n)) x + 1 * (-qq * a ((x i).ofLp 0) * pd i 0 (f n) x - qq ^ 2 / 2 * u ((x i).ofLp 0) * f n x) -/ ring
lemma Tr.bA (T : Tr a u) : B0 fun x : X => ∑ i, a (x i 0) := sumI B0 (.const 0) .add T.b
lemma Gd.AD (G : Gd f) : Tendsto (fun n => ip (AA si (f n)) (DD si co (f n))+ip (AA co (f n)) (DD co (-si) (f n))) atTop (𝓝 (-11*qq/2*1)) :=
  (G.n.const_mul _).congr fun n => by
    --> ⊢ -11 * qq / 2 * ns (f n) = ip (AA si (f n)) (DD si co (f n)) + ip (AA co (f n)) (DD co (-si) (f n))
    have := ((tr1.AD (G.p n)).add (tr1.rot.AD (G.p n))).eq ((G.p n).t.l2.sq.mul (11*qq)) fun x => by
      --> x : X
      --> ⊢ ∑ i, qq * co ((x i).ofLp 0) ^ 2 * f n x ^ 2 + ∑ i, qq * (-si) ((x i).ofLp 0) ^ 2 * f n x ^ 2 = 11 * qq * f n x ^ 2
      have (t : ℝ) : qq*co t^2*f n x^2+qq*(-si) t^2*f n x^2 = qq*f n x^2 := by rw [Pi.neg_apply]; /-> ⊢ qq * co t ^ 2 * f n x ^ 2 + qq * (-si t) ^ 2 * f n x ^ 2 = qq * f n x ^ 2 -/ linear_combination qq*f n x^2*sc t
      simp only [← Finset.sum_add_distrib, this]; simp; /-> ⊢ 11 * (qq * f n x ^ 2) = 11 * qq * f n x ^ 2 -/ ring
    --> this : -2 * ip (AA si (f n)) (DD si co (f n)) + -2 * ip (AA co (f n)) (DD co (-si) (f n)) = 11 * qq * ns (f n)
    linarith
lemma Gd.QA (G : Gd f) : Tendsto (fun n => Q (AA si (f n)) (AA si (f n))+Q (AA co (f n)) (AA co (f n))) atTop (𝓝 2.32375) := by
  have k {a u} (T : Tr a u) : Tendsto (fun n => Q (AA a (f n)) (AA a (f n))+qq*ip (AA a (f n)) (DD a u (f n))) atTop (𝓝 0) :=
    ((G.z.mul T.bA).ip (G.b.mul T.bA)).congr fun n =>
      have t := (T.A (G.p n)).t
      (((G.z.mul T.bA).1 n).has t.l2).eq ((t.hq t).add ((t.l2.has (T.D (G.p n).t).l2).mul qq)) fun x => by rw [T.HA (G.p n)]; unfold AA; /-> a u : ℝ → ℝ;  T : Tr a u;  n : ℕ;  t : Ts (AA a (f n));  x : X  ⊢ (fun n x => (∑ i, a ((x i).ofLp 0)) * H (f n) x) n x * ((∑ i, a ((x i).ofLp 0)) * f n x) = ((∑ i, a ((x i).ofLp 0)) * H (f n) x - qq * DD a u (f n) x) * ((∑ i, a ((x i).ofLp 0)) * f n x) + qq * ((∑ i, a ((x i).ofLp 0)) * f n x * DD a u (f n) x) -/ ring
  convert ((k tr1).add (k tr1.rot)).sub (G.AD.const_mul qq) using 2
  --> x✝ : ℕ
  --> ⊢ Q (AA si (f x✝)) (AA si (f x✝)) + Q (AA co (f x✝)) (AA co (f x✝)) = Q (AA si (f x✝)) (AA si (f x✝)) + qq * ip (AA si (f x✝)) (DD si co (f x✝)) + (Q (AA co (f x✝)) (AA co (f x✝)) + qq * ip (AA co (f x✝)) (DD co (-si) (f x✝))) - qq * (ip (AA si (f x✝)) (DD si co (f x✝)) + ip (AA co (f x✝)) (DD co (-si) (f x✝)))
  · ring
  --> ⊢ 2.32375 = 0 + 0 - qq * (-11 * qq / 2 * 1)
  · norm_num [qq]
lemma exG (s : ∀ n, system.IsState (g n)) (e : ∀ n : ℕ, system.energy (g n) ≤ system.groundEnergy+1/(n+1)) :
    ∃ f, Gd f ∧ Zr fun n x => f n x-g n x := by
  obtain ⟨C,h⟩ := reg
  --> C : ℝ
  --> h : ∀ (ψ : X → ℝ), PT ψ → ∀ e > 0, Q ψ ψ ≤ e → ∃ f, PT f ∧ (ns fun x => f x - ψ x) ≤ 2 * e ∧ ns (H f) ≤ C * e
  have p (n) := (st.1 (s n)).1
  --> p : ∀ (n : ℕ), PT (g n)
  choose f t a b using fun n : ℕ => h _ (p n) (1/(n+1)) (by positivity) (by linarith [e n, en (s n)])
  --> f : ℕ → X → ℝ;  t : ∀ (n : ℕ), PT (f n)
  --> a : ∀ (n : ℕ), (ns fun x => f n x - g n x) ≤ 2 * (1 / (↑n + 1))
  --> b : ∀ (n : ℕ), ns (H (f n)) ≤ C * (1 / (↑n + 1))
  have l (c : ℝ) : Tendsto (fun n : ℕ => c*(1/(n+1))) atTop (𝓝 0) := by simpa using tendsto_one_div_add_atTop_nhds_zero_nat.const_mul c
  have z : Zr fun n x => f n x-g n x := ⟨fun n => (t n).t.l2.sub (p n).t.l2, squeeze_zero (fun _ => ns0 _) a (l 2)⟩
  have bg : Bd g := ⟨1, fun n => ⟨(p n).t.l2, (st.1 (s n)).2.le⟩⟩
  have bf : Bd f := (z.bd.add bg).cg (by rg)
  refine ⟨f, ⟨t, bf, ⟨fun n => (t n).t.h, squeeze_zero (fun _ => ns0 _) b (l C)⟩, ?_⟩, z⟩
  --> ⊢ Tendsto (fun n => ns (f n)) atTop (𝓝 1)
  rw [← tendsto_sub_nhds_zero_iff]
  --> ⊢ Tendsto (fun x => ns (f x) - 1) atTop (𝓝 0)
  refine (z.ip (bf.add bg)).congr fun n => ?_
  --> n : ℕ  ⊢ (ip (fun x => f n x - g n x) fun x => f n x + g n x) = ns (f n) - 1
  rw [← (st.1 (s n)).2]
  --> ⊢ (ip (fun x => f n x - g n x) fun x => f n x + g n x) = ns (f n) - ns (g n)
  exact ((z.1 n).has ((t n).t.add (p n).t).l2).eq ((t n).t.l2.sq.sub (p n).t.l2.sq)
def Ob (f : X → ℝ) := system.response 2.1 (AA co f)+system.response 2.1 (AA si f)
def St := {a | ∃ ε > 0, ∀ ψ, system.IsState ψ → system.energy ψ ≤ system.groundEnergy+ε → a ≤ Ob ψ}
lemma upper : 2/4.41*2.32375 ∈ upperBounds St := by
  rintro c ⟨e,e0,h⟩
  --> c e : ℝ;  e0 : e > 0
  --> h : ∀ (ψ : (Fin 11 → Space) → ℝ), system.IsState ψ → system.energy ψ ≤ system.groundEnergy + e → c ≤ Ob ψ
  --> ⊢ c ≤ 2 / 4.41 * 2.32375
  have k (n : ℕ) : ∃ g, system.IsState g ∧ system.energy g ≤ system.groundEnergy+1/(n+1) := by
    obtain ⟨_,⟨g,s,rfl⟩,l⟩ := Real.lt_sInf_add_pos (Set.Nonempty.image system.energy (s := {f | system.IsState f}) exS) (ε := 1/(n+1)) (by positivity)
    --> g : (Fin 11 → Space) → ℝ;  s : g ∈ {f | system.IsState f}
    --> l : system.energy g < sInf (system.energy '' {f | system.IsState f}) + 1 / (↑n + 1)
    exact ⟨g,s,l.le⟩
  choose g s l using k
  --> g : ℕ → (Fin 11 → Space) → ℝ;  s : ∀ (n : ℕ), system.IsState (g n)
  --> l : ∀ (n : ℕ), system.energy (g n) ≤ system.groundEnergy + 1 / (↑n + 1)
  obtain ⟨f,G,_⟩ := exG s l
  --> f : Sq;  G : Gd f;  right✝ : Zr fun n x => f n x - g n x
  rw [← one_mul c]
  --> ⊢ 1 * c ≤ 2 / 4.41 * 2.32375
  refine le_of_tendsto_of_tendsto (G.n.mul_const c) (G.QA.const_mul _) ?_
  --> ⊢ (fun x => ns (f x) * c) ≤ᶠ[atTop] fun x => 2 / 4.41 * (Q (AA si (f x)) (AA si (f x)) + Q (AA co (f x)) (AA co (f x)))
  filter_upwards [G.n.eventually_ne one_ne_zero, (G.z.ip G.b).eventually_lt (G.n.const_mul e) (by simpa)] with n z q
  --> n : ℕ;  z : ns (f n) ≠ 0;  q : ip (H (f n)) (f n) < e * ns (f n)
  --> ⊢ ns (f n) * c ≤ 2 / 4.41 * (Q (AA si (f n)) (AA si (f n)) + Q (AA co (f n)) (AA co (f n)))
  change Q _ _ < _ at q
  --> q : Q (f n) (f n) < e * ns (f n)
  have p := G.p n
  --> p : PT (f n)
  obtain ⟨t,u,s⟩ := p.nm z
  --> t : ℝ;  u : t ^ 2 * ns (f n) = 1;  s : system.IsState fun x => t * f n x
  have := h _ s (by rw [en s, Qs p.t]; /-> ⊢ t ^ 2 * Q (f n) (f n) + system.groundEnergy ≤ system.groundEnergy + e -/ linear_combination t^2*q.le+e*u)
  --> this : c ≤ Ob fun x => t * f n x
  have k {a u} (T : Tr a u) : system.response 2.1 (AA a fun x => t*f n x) ≤ 2/4.41*(t^2*Q (AA a (f n)) (AA a (f n))) := by
    rw [← Qs (T.A p).t, show (AA a fun x => t*f n x) = fun x => t*AA a (f n) x by ext; unfold AA; /-> x✝ : X  ⊢ (∑ i, a ((x✝ i).ofLp 0)) * (fun x => t * f n x) x✝ = t * ((∑ i, a ((x✝ i).ofLp 0)) * f n x✝) -/ ring]
    --> ⊢ (system.response 2.1 fun x => t * AA a (f n) x) ≤ 2 / 4.41 * Q (fun x => t * AA a (f n) x) fun x => t * AA a (f n) x
    exact respU ((T.A p).cm t)
  unfold Ob at this
  --> this : c ≤ system.response 2.1 (AA co fun x => t * f n x) + system.response 2.1 (AA si fun x => t * f n x)
  have n0 := ns0 (f n)
  --> n0 : 0 ≤ ns (f n)
  linear_combination ns (f n)*(this+k tr1+k tr1.rot)+2/4.41*(Q (AA si (f n)) (AA si (f n))+Q (AA co (f n)) (AA co (f n)))*u
lemma lower {d : Fin 6 → Dat} {C : ℚ} (o : ∀ a, (d a).OK a C) (ge : Geo d C) (M : ℚ) (hM : 11*(C+0.05)+∑ a, (d a).K ≤ M) (t : ℝ) (ht : 0 ≤ t) {c : ℝ}
    (hc : c ≤ 4*t*2.3237-2*t^2*(1.00001*0.4225*(M+0.01)/2+10.62)) : c ∈ St := by
  by_contra n
  --> n : c ∉ St  ⊢ False
  simp only [St, Set.mem_setOf_eq] at n; push Not at n
  --> n : ∀ ε > 0, ∃ ψ, system.IsState ψ ∧ system.energy ψ ≤ system.groundEnergy + ε ∧ Ob ψ < c
  choose g s e l using fun k : ℕ => n (1/(k+1)) (by positivity)
  --> g : ℕ → (Fin 11 → Space) → ℝ;  s : ∀ (k : ℕ), system.IsState (g k)
  --> e : ∀ (k : ℕ), system.energy (g k) ≤ system.groundEnergy + 1 / (↑k + 1);  l : ∀ (k : ℕ), Ob (g k) < c
  obtain ⟨f,G,z⟩ := exG s e
  --> f : Sq;  G : Gd f;  z : Zr fun n x => f n x - g n x
  have QA := G.QA.eventually_le_const (u := 2.324) (by norm_num)
  --> QA : ∀ᶠ (a : ℕ) in atTop, Q (AA si (f a)) (AA si (f a)) + Q (AA co (f a)) (AA co (f a)) ≤ 2.324
  have k {a u} (T : Tr a u) : ∀ᶠ n in atTop, Q (AA a (f n)) (AA a (f n)) ≤ 3 →
      4*t*(-qq*ip (AA a (f n)) (DD a u (f n))-2e-5)-2*t^2*(1.00001*(qq^2*(Q2 a u (f n)/2+0.001))+4.55*Q (AA a (f n)) (AA a (f n))+0.02) ≤ system.response 2.1 (AA a (g n)) := by
    filter_upwards [(G.z.mul T.bA).2.eventually_le_const (u := 1e-20) (by norm_num), ((z.mul T.bA).ip (G.D T)).eventually_const_le (u := -1e-5) (by norm_num),
      (G.z.ip (G.D2 T)).eventually_const_le (u := -0.001) (by norm_num)] with n h1 h2 h3 h4
    --> n : ℕ;  h1 : (ns fun x => (∑ i, a ((x i).ofLp 0)) * H (f n) x) ≤ 1e-20
    --> h2 : -1e-5 ≤ ip (fun x => (∑ i, a ((x i).ofLp 0)) * (f n x - g n x)) (DD a u (f n))
    --> h3 : -1e-3 ≤ ip (H (f n)) (DD a u (DD a u (f n)));  h4 : Q (AA a (f n)) (AA a (f n)) ≤ 3
    have p := G.p n; obtain ⟨q,n1⟩ := st.1 (s n)
    --> p : PT (f n);  q : PT (g n);  n1 : ns (g n) = 1
    have D := T.D p.t
    --> D : Ts (DD a u (f n))
    refine le_trans ?_ (respL (T.A q) ((T.PD p).cm (-qq)) (T.A p) ?_ h4 (by simpa [T.HA p, AA] using h1) ht)
    --> ⊢ … ≤ 4 * t * ((ip (AA a (g n)) fun x => -qq * DD a u (f n) x) - 1e-5) - 2 * t ^ 2 * ((1.00001 * Q (fun x => -qq * DD a u (f n) x) fun x => -qq * DD a u (f n) x) + 4.55 * Q (AA a (f n)) (AA a (f n)) + 2e-2)
    · rw [ips, Qs D, neg_sq]
      --> ⊢ … ≤ 4 * t * (-qq * ip (AA a (g n)) (DD a u (f n)) - 1e-5) - 2 * t ^ 2 * (1.00001 * (qq ^ 2 * Q (DD a u (f n)) (DD a u (f n))) + 4.55 * Q (AA a (f n)) (AA a (f n)) + 2e-2)
      rw [(((z.mul T.bA).1 n).has D.l2).eq (((T.A p).t.l2.has D.l2).sub ((T.A q).t.l2.has D.l2)) (by unfold AA; rg)] at h2
      --> h2 : -1e-5 ≤ ip (AA a (f n)) (DD a u (f n)) - ip (AA a (g n)) (DD a u (f n))
      gcongr 4*t*?_-2*t^2*(1.00001*(qq^2*?_)+_+_)
      --> ⊢ -qq * ip (AA a (f n)) (DD a u (f n)) - 2e-5 ≤ -qq * ip (AA a (g n)) (DD a u (f n)) - 1e-5
      · unfold qq; /-> ⊢ -0.65 * ip (AA a (f n)) (DD a u (f n)) - 2e-5 ≤ -0.65 * ip (AA a (g n)) (DD a u (f n)) - 1e-5 -/ linarith
      --> ⊢ Q (DD a u (f n)) (DD a u (f n)) ≤ Q2 a u (f n) / 2 + 1e-3
      · unfold Q2 Q; /-> ⊢ ip (H (DD a u (f n))) (DD a u (f n)) ≤ 2 * (ip (H (DD a u (f n))) (DD a u (f n)) + ip (H (f n)) (DD a u (DD a u (f n)))) / 2 + 1e-3 -/ linarith
    --> ⊢ ns (AA a (g n)) ≤ 121
    · refine ((T.A q).t.l2.sq.le (q.t.l2.sq.mul (11^2)) fun x => ?_).trans (by linarith)
      --> x : X  ⊢ AA a (g n) x ^ 2 ≤ 11 ^ 2 * g n x ^ 2
      rw [AA, mul_pow, ← sq_abs]; gcongr
      --> ⊢ |∑ i, a ((x i).ofLp 0)| ≤ 11
      exact (Finset.abs_sum_le_sum_abs _ _).trans ((Finset.sum_le_sum fun i _ => T.ba _).trans (by simp))
  have V (i a) : Bd fun n => (d a).Dv i a (f n) := ((Bd.sum fun l => (G.d1 i l).mul (Dat.bv _ i a l)).cm 2).add (G.b1 (Dat.bD _ i a))
  have W := (((tendsto_finset_sum .univ fun i _ => tendsto_finset_sum .univ fun a _ => G.z.ip (V i a)).add ((G.z.ip G.b).const_mul 22)).add (G.n.const_mul (M:ℝ))).eventually_le_const (u := (M:ℝ)+0.001) (by simp only [Finset.sum_const_zero]; /-> ⊢ 0 + 22 * 0 + ↑M * 1 < ↑M + 1e-3 -/ linarith)
  --> W : ∀ᶠ (a : ℕ) in atTop, ∑ c, ∑ c_1, ip (H (f a)) ((d c_1).Dv c c_1 (f a)) + 22 * ip (H (f a)) (f a) + ↑M * ns (f a) ≤ ↑M + 1e-3
  obtain ⟨n,⟨⟨⟨h1,h2⟩,h3⟩,h4⟩,h5⟩ := (((((k tr1).and (k tr1.rot)).and QA).and W).and (G.AD.eventually_le_const (u := -3.57499) (by norm_num [qq]))).exists
  --> n : ℕ;  h5 : ip (AA si (f n)) (DD si co (f n)) + ip (AA co (f n)) (DD co (-si) (f n)) ≤ -3.57499
  --> h4 : ∑ c, ∑ c_1, ip (H (f n)) ((d c_1).Dv c c_1 (f n)) + 22 * ip (H (f n)) (f n) + ↑M * ns (f n) ≤ ↑M + 1e-3
  --> h3 : Q (AA si (f n)) (AA si (f n)) + Q (AA co (f n)) (AA co (f n)) ≤ 2.324
  --> h1 : Q (AA si (f n)) (AA si (f n)) ≤ 3 → 4 * t * (-qq * ip (AA si (f n)) (DD si co (f n)) - 2e-5) - 2 * t ^ 2 * (1.00001 * (qq ^ 2 * (Q2 si co (f n) / 2 + 1e-3)) + 4.55 * Q (AA si (f n)) (AA si (f n)) + 2e-2) ≤ system.response 2.1 (AA si (g n))
  --> h2 : Q (AA co (f n)) (AA co (f n)) ≤ 3 → 4 * t * (-qq * ip (AA co (f n)) (DD co (-si) (f n)) - 2e-5) - 2 * t ^ 2 * (1.00001 * (qq ^ 2 * (Q2 co (-si) (f n) / 2 + 1e-3)) + 4.55 * Q (AA co (f n)) (AA co (f n)) + 2e-2) ≤ system.response 2.1 (AA co (g n))
  have h1 := h1 (by linarith [(tr1.rot.A (G.p n)).Q0])
  --> h1 : 4 * t * (-qq * ip (AA si (f n)) (DD si co (f n)) - 2e-5) - 2 * t ^ 2 * (1.00001 * (qq ^ 2 * (Q2 si co (f n) / 2 + 1e-3)) + 4.55 * Q (AA si (f n)) (AA si (f n)) + 2e-2) ≤ system.response 2.1 (AA si (g n))
  have h2 := h2 (by linarith [(tr1.A (G.p n)).Q0])
  --> h2 : 4 * t * (-qq * ip (AA co (f n)) (DD co (-si) (f n)) - 2e-5) - 2 * t ^ 2 * (1.00001 * (qq ^ 2 * (Q2 co (-si) (f n) / 2 + 1e-3)) + 4.55 * Q (AA co (f n)) (AA co (f n)) + 2e-2) ≤ system.response 2.1 (AA co (g n))
  have h6 := (core o ge (G.p n) M (by have := (Rat.cast_le (K := ℝ)).2 hM; push_cast at this; linarith)).trans h4
  --> h6 : Q2 si co (f n) + Q2 co (-si) (f n) + 0 ≤ ↑M + 1e-3
  have := l n
  --> this : Ob (g n) < c
  unfold Ob at this; unfold qq at h1 h2
  --> h1 : 4 * t * (-0.65 * ip (AA si (f n)) (DD si co (f n)) - 2e-5) - 2 * t ^ 2 * (1.00001 * (0.65 ^ 2 * (Q2 si co (f n) / 2 + 1e-3)) + … + 2e-2) ≤ system.response 2.1 (AA si (g n))
  --> h2 : 4 * t * (-0.65 * … - 2e-5) - 2 * t ^ 2 * (1.00001 * (0.65 ^ 2 * (Q2 co (-si) (f n) / 2 + 1e-3)) + … + 2e-2) ≤ system.response 2.1 (AA co (g n))
  --> this : system.response 2.1 (AA co (g n)) + system.response 2.1 (AA si (g n)) < c
  linarith [mul_le_mul_of_nonneg_left h6 (sq_nonneg t), mul_le_mul_of_nonneg_left h3 (sq_nonneg t), mul_le_mul_of_nonneg_left h5 ht, sq_nonneg t]
lemma fin {a b : ℝ} (h : a ∈ St) (k : 2/4.41*2.32375 < b) : Claim a ∧ ¬Claim b :=
  ⟨le_csSup ⟨_,upper⟩ h, not_le.2 ((csSup_le ⟨_,h⟩ upper).trans_lt k)⟩
end
section
set_option maxRecDepth 100000
set_option Elab.async false
def d0 : Dat := ⟨1867/999,[5/2,278266853305/1984400694,-1638746793106787/411652899522,11210936695590302771/85395107045286,-30381609141767682… (a table of numbers)
def wa0 : Fin 6 → List ℤ := ![[499251703092727238410156…(109 characters)… (a table of numbers)
lemma wa0_0 : PZ wa0 0 17 := PZ.mk 101 (by decide +kernel)
lemma wa0_17 : PZ wa0 17 65 := PZ.mk 101 (by decide +kernel)
lemma wa0_65 : PZ wa0 65 111 := PZ.mk 101 (by decide +kernel)
lemma wa0_111 : PZ wa0 111 211 := PZ.mk 101 (by decide +kernel)
lemma wa0_211 : PZ wa0 211 249 := PZ.mk 101 (by decide +kernel)
lemma wa0_249 : PZ wa0 249 387 := PZ.mk 101 (by decide +kernel)
lemma wa0_387 : PZ wa0 387 493 := PZ.mk 101 (by decide +kernel)
lemma wa0_493 : PZ wa0 493 601 := PZ.mk 101 (by decide +kernel)
lemma wa0_601 : PZ wa0 601 743 := PZ.mk 101 (by decide +kernel)
lemma wa0_743 : PZ wa0 743 951 := PZ.mk 101 (by decide +kernel)
lemma wa0_951 : PZ wa0 951 1235 := PZ.mk 101 (by decide +kernel)
lemma wa0_1235 : PZ wa0 1235 1501 := PZ.mk 101 (by decide +kernel)
lemma wa0_1501 : PZ wa0 1501 1747 := PZ.mk 101 (by decide +kernel)
lemma wa0_1747 : PZ wa0 1747 1813 := PZ.mk 101 (by decide +kernel)
lemma wa0_1813 : PZ wa0 1813 1867 := PZ.mk 101 (by decide +kernel)
lemma wa0p : PE (d0.M 0 (12312/25) 0) d0.R := ((((((((((((((wa0_0.tr wa0_17).tr wa0_65).tr wa0_111).tr wa0_211).tr wa0_249).tr wa0_387).tr wa0_493).tr wa0_601).tr wa0_743).tr wa0_951).tr wa0_1235).tr wa0_1501).tr wa0_1747).tr wa0_1813).pe 405503575695624599776076…(618 characters) (by decide +kernel)
def wb0 : Fin 6 → List ℤ := ![[473331441749907081674829…(109 characters)… (a table of numbers)
lemma wb0_0 : PZ wb0 0 19 := PZ.mk 101 (by decide +kernel)
lemma wb0_19 : PZ wb0 19 69 := PZ.mk 101 (by decide +kernel)
lemma wb0_69 : PZ wb0 69 119 := PZ.mk 101 (by decide +kernel)
lemma wb0_119 : PZ wb0 119 235 := PZ.mk 101 (by decide +kernel)
lemma wb0_235 : PZ wb0 235 435 := PZ.mk 101 (by decide +kernel)
lemma wb0_435 : PZ wb0 435 605 := PZ.mk 101 (by decide +kernel)
lemma wb0_605 : PZ wb0 605 911 := PZ.mk 101 (by decide +kernel)
lemma wb0_911 : PZ wb0 911 1359 := PZ.mk 101 (by decide +kernel)
lemma wb0_1359 : PZ wb0 1359 1691 := PZ.mk 101 (by decide +kernel)
lemma wb0_1691 : PZ wb0 1691 1777 := PZ.mk 101 (by decide +kernel)
lemma wb0_1777 : PZ wb0 1777 1811 := PZ.mk 101 (by decide +kernel)
lemma wb0_1811 : PZ wb0 1811 1847 := PZ.mk 101 (by decide +kernel)
lemma wb0_1847 : PZ wb0 1847 1867 := PZ.mk 101 (by decide +kernel)
lemma wb0p : PE (d0.M 0 (12312/25) 1) d0.R := ((((((((((((wb0_0.tr wb0_19).tr wb0_69).tr wb0_119).tr wb0_235).tr wb0_435).tr wb0_605).tr wb0_911).tr wb0_1359).tr wb0_1691).tr wb0_1777).tr wb0_1811).tr wb0_1847).pe 405503575695624599776076…(618 characters) (by decide +kernel)
def wc0 : Fin 6 → List ℤ := ![[0,663527512091007363774057…(107 characters)… (a table of numbers)
lemma wc0_0 : PZ wc0 0 1591 := PZ.mk 98 (by decide +kernel)
lemma wc0_1591 : PZ wc0 1591 1867 := PZ.mk 98 (by decide +kernel)
lemma wc0p : PE (d0.N) d0.R := (wc0_0.tr wc0_1591).pe 512332715655362158001495…(326 characters) (by decide +kernel)
lemma ok0 : d0.OK 0 (12312/25) := ⟨by unfold Dat.Sy; decide +kernel, wa0p, wb0p, wc0p⟩
def d1 : Dat := ⟨949/333,[3/2,117578095135/3026025054,-29557793824979/319077530694,20585919678805619/100934858876202,-4776605630289223877/15… (a table of numbers)
def wa1 : Fin 6 → List ℤ := ![[388067973367885697613351…(109 characters)… (a table of numbers)
lemma wa1_0 : PZ wa1 0 1693 := PZ.mk 23 (by decide +kernel)
lemma wa1_1693 : PZ wa1 1693 2597 := PZ.mk 23 (by decide +kernel)
lemma wa1_2597 : PZ wa1 2597 2847 := PZ.mk 23 (by decide +kernel)
lemma wa1p : PE (d1.M 1 (12312/25) 0) d1.R := ((wa1_0.tr wa1_1693).tr wa1_2597).pe 800666360251490196747644…(303 characters) (by decide +kernel)
def wb1 : Fin 6 → List ℤ := ![[380164093613713261085632…(109 characters)… (a table of numbers)
lemma wb1_0 : PZ wb1 0 1769 := PZ.mk 23 (by decide +kernel)
lemma wb1_1769 : PZ wb1 1769 2485 := PZ.mk 23 (by decide +kernel)
lemma wb1_2485 : PZ wb1 2485 2847 := PZ.mk 23 (by decide +kernel)
lemma wb1p : PE (d1.M 1 (12312/25) 1) d1.R := ((wb1_0.tr wb1_1769).tr wb1_2485).pe 800666360251490196747644…(303 characters) (by decide +kernel)
def wc1 : Fin 6 → List ℤ := ![[0,33634398544966027653374456482787305792523,-63896769521263061723325022707829188280680,1388201446653642756621… (a table of numbers)
lemma wc1_0 : PZ wc1 0 2153 := PZ.mk 11 (by decide +kernel)
lemma wc1_2153 : PZ wc1 2153 2847 := PZ.mk 11 (by decide +kernel)
lemma wc1p : PE (d1.N) d1.R := (wc1_0.tr wc1_2153).pe 680097114224551428223646151994221592560 (by decide +kernel)
lemma ok1 : d1.OK 1 (12312/25) := ⟨by unfold Dat.Sy; decide +kernel, wa1p, wb1p, wc1p⟩
def d2 : Dat := ⟨719/999,[1/2,2643703835/2292636474,1099114944359/183156180534,-663779980237301/4877381251998,37075971263688001/649414281516… (a table of numbers)
def wa2 : Fin 6 → List ℤ := ![[130957359656577015826318…(109 characters)… (a table of numbers)
lemma wa2_0 : PZ wa2 0 719 := PZ.mk 23 (by decide +kernel)
lemma wa2p : PE (d2.M 2 (12312/25) 0) d2.R := wa2_0.pe 121643955077739663217358…(313 characters) (by decide +kernel)
def wb2 : Fin 6 → List ℤ := ![[128750847470846371829735…(109 characters)… (a table of numbers)
lemma wb2_0 : PZ wb2 0 719 := PZ.mk 23 (by decide +kernel)
lemma wb2p : PE (d2.M 2 (12312/25) 1) d2.R := wb2_0.pe 121643955077739663217358…(313 characters) (by decide +kernel)

-- Left out here: 41 repetitive declarations (wc2, wc2_0, wc2_681, …, ok5).
def dA : Fin 6 → Dat := ![d0,d1,d2,d3,d4,d5]
lemma okA : ∀ a, (dA a).OK a (12312/25) | 0 => ok0 | 1 => ok1 | 2 => ok2 | 3 => ok3 | 4 => ok4 | 5 => ok5
lemma low : (0.006526556:ℝ) ∈ St := lower okA (by unfold Geo; decide +kernel) 7782.3 (by decide +kernel) 0.0014043458 (by norm_num) (by norm_num)
end
end Sol
end

theorem main : Facts → Claim (0.006526556) ∧ ¬Claim (1.053854875283447) :=
  fun _ => Sol.fin Sol.low (by norm_num)
```
